# LiHeB₂H⁺: spin 3/2 and given symmetry: bounds proved in Lean

## Problem

I want rigorous lower and upper bounds on the lowest energy, in hartree, of the cluster LiHeB₂H⁺, among states with total spin 3/2 and a wave function that is even under (x, y, z) → (x, y, -z). The Hamiltonian is the nonrelativistic Coulomb one, with fixed point nuclei, and the energy includes their repulsion. The Lean file below gives their positions in bohr.

## Result

The exact value is between -61.6086 and -59.9633. The bounds differ by 2.7% of the size of the lower one.

## The claim in Lean 4

```lean
import Mathlib

open MeasureTheory

abbrev Space := EuclideanSpace ℝ (Fin 3)

/-- `N` quantum particles: their masses, their potential energy, and a condition on their wave function. -/
structure Particles (N : ℕ) where
  mass : Fin N → ℝ
  potential : (Fin N → Space) → ℝ
  Allowed : ((Fin N → Space) → ℝ) → Prop

def Particles.IsState {N : ℕ} (S : Particles N) (ψ : (Fin N → Space) → ℝ) : Prop :=
  ContDiff ℝ (⊤ : ℕ∞) ψ ∧ HasCompactSupport ψ ∧ S.Allowed ψ ∧ ∫ x, ψ x ^ 2 = 1

noncomputable def kinetic {N : ℕ} (mass : Fin N → ℝ) (ψ : (Fin N → Space) → ℝ)
    (x : Fin N → Space) : ℝ :=
  ∑ i, ∑ k, fderiv ℝ ψ x (Pi.single i (EuclideanSpace.single k 1)) ^ 2 / (2 * mass i)

noncomputable def Particles.energy {N : ℕ} (S : Particles N) (ψ : (Fin N → Space) → ℝ) : ℝ :=
  ∫ x, (kinetic S.mass ψ x + S.potential x * ψ x ^ 2)

noncomputable def Particles.groundEnergy {N : ℕ} (S : Particles N) : ℝ :=
  sInf (S.energy '' {ψ | S.IsState ψ})

/-- The Pauli principle for electrons, of which the first `up` have spin up and the rest spin down. -/
def Pauli {N : ℕ} (up : ℕ) (ψ : (Fin N → Space) → ℝ) : Prop :=
  ∀ i j : Fin N, i ≠ j → (i.val < up ↔ j.val < up) → ∀ x, ψ (x ∘ Equiv.swap i j) = -ψ x

/-- The Coulomb energy of electrons at `x`, among nuclei given as (charge, position). -/
noncomputable def coulomb {N : ℕ} (nuclei : List (ℝ × Space)) (x : Fin N → Space) : ℝ :=
  ∑ i, ((∑ j ∈ Finset.Iio i, 1 / ‖x i - x j‖) - (nuclei.map fun n => n.1 / ‖x i - n.2‖).sum)

/-- The Coulomb repulsion of the nuclei, with each pair counted once. -/
noncomputable def nuclearRepulsion : List (ℝ × Space) → ℝ
  | [] => 0
  | n :: rest => (rest.map fun m => n.1 * m.1 / ‖n.2 - m.2‖).sum + nuclearRepulsion rest

/-- `N` electrons, `up` of them with spin up, among fixed nuclei. -/
noncomputable def molecule (N up : ℕ) (nuclei : List (ℝ × Space)) : Particles N where
  mass _ := 1
  potential x := coulomb nuclei x + nuclearRepulsion nuclei
  Allowed := Pauli up

/-- The same particles, with a further condition on their wave function. -/
def Particles.restrict {N : ℕ} (S : Particles N) (P : ((Fin N → Space) → ℝ) → Prop) : Particles N :=
  { S with Allowed := fun ψ => S.Allowed ψ ∧ P ψ }

/-- The same particles, with `V` added to their potential energy. -/
def Particles.perturb {N : ℕ} (S : Particles N) (V : (Fin N → Space) → ℝ) : Particles N :=
  { S with potential := fun x => S.potential x + V x }

/-- The energy levels, by the min-max principle. They are counted from 0, with multiplicity. -/
noncomputable def Particles.level {N : ℕ} (S : Particles N) (k : ℕ) : ℝ :=
  sInf {E | ∃ ψ : Fin (k + 1) → (Fin N → Space) → ℝ, ∀ c : Fin (k + 1) → ℝ, ∑ a, c a ^ 2 = 1 →
    S.IsState (∑ a, c a • ψ a) ∧ S.energy (∑ a, c a • ψ a) ≤ E}

noncomputable def mean {N : ℕ} (f ψ : (Fin N → Space) → ℝ) : ℝ :=
  ∫ x, f x * ψ x ^ 2

/-- The value of `A` in the ground state, or its least value if there are several: the lower limit of
`A ψ` as the energy of `ψ` tends to the lowest. -/
noncomputable def Particles.groundValue {N : ℕ} (S : Particles N) (A : ((Fin N → Space) → ℝ) → ℝ) : ℝ :=
  sSup {a | ∃ ε > 0, ∀ ψ, S.IsState ψ → S.energy ψ ≤ S.groundEnergy + ε → a ≤ A ψ}

/-- Fock's condition that the spin can't be raised. With `Pauli up`, it makes the total spin exactly `up - N / 2`. -/
def PureSpin {N : ℕ} (up : ℕ) (ψ : (Fin N → Space) → ℝ) : Prop :=
  ∀ j : Fin N, up ≤ j.val → ∀ x, ψ x = ∑ i : Fin N with i.val < up, ψ (x ∘ Equiv.swap i j)

/-- Applying `g` to all the positions at once multiplies `ψ` by `s`. -/
def HasSign {N : ℕ} (g : Space → Space) (s : ℝ) (ψ : (Fin N → Space) → ℝ) : Prop :=
  ∀ x, ψ (g ∘ x) = s * ψ x

noncomputable def nuclei : List (ℝ × Space) :=
  [(5, !₂[1.71, 1.252, 0]), (5, !₂[-1.253, 0.278, 0]), (3, !₂[-5.254, -0.991, 0]),
   (1, !₂[3.82, 1.984, 0]), (2, !₂[4.83, -3.33, 0])]

noncomputable def states : Particles 15 :=
  (molecule 15 9 nuclei).restrict fun ψ =>
    PureSpin 9 ψ ∧
    HasSign (fun r => !₂[r 0, r 1, -r 2]) 1 ψ

noncomputable def quantity : ℝ :=
  states.groundEnergy

def Claim (bound : ℝ) : Prop :=
  bound ≤ quantity
```

## Numerical facts

These assertions were checked in ball arithmetic. The proof assumes them, as the proposition `Facts` about exact real numbers, with their definitions in the namespace `Numerics`. A body of `...` stands for an array in the certificate.

```python
# Left out here: 69 repetitive lines, which define qm_gauss_derivative, qm_gauss_coefficient, qm_boys_down, qm_hermite_coulomb, qm_expansion, qm_product, qm_overlap, qm_slopes, qm_triple, qm_oscillator, dsq.

def ctr(a: Real, x: Real, b: Real, u: Real) -> Real:
    return (a * x + b * u) / (a + b)
def p32(x: Real) -> Real:
    return x * sqrt(x)
def mco(a: Real, x: Real, y: Real, z: Real, c: Real, b: Real, u: Real, v: Real, w: Real, d: Real) -> Real:
    return c * d * exp(-(a * b / (a + b)) * dsq(x, y, z, u, v, w))
def ovl(a: Real, x: Real, y: Real, z: Real, c: Real, b: Real, u: Real, v: Real, w: Real, d: Real) -> Real:
    return mco(a, x, y, z, c, b, u, v, w, d) * p32(pi / (a + b))
def ovl1(a: Real, x: Real, y: Real, z: Real, c: Real, b: Real, u: Real, v: Real, w: Real, d: Real) -> Real:
    m = a * b / (a + b)
    s = m * dsq(x, y, z, u, v, w)
    return ovl(a, x, y, z, c, b, u, v, w, d) * (m * (4 * s - 6))
def ovl2(a: Real, x: Real, y: Real, z: Real, c: Real, b: Real, u: Real, v: Real, w: Real, d: Real) -> Real:
    m = a * b / (a + b)
    s = m * dsq(x, y, z, u, v, w)
    return ovl(a, x, y, z, c, b, u, v, w, d) * (m**2 * (16 * s**2 - 80 * s + 60))
def bo(s: Real) -> Real:
    return boys(0, s) if s < 0.00000123 else sqrt(pi) / 2 * erf(sqrt(s)) / sqrt(s)
def cou(a: Real, x: Real, y: Real, z: Real, c: Real, b: Real, u: Real, v: Real, w: Real, d: Real) -> Real:
    return c * d * (2 * pi**2 * sqrt(pi / (a + b)) / (a * b) * bo(a * b / (a + b) * dsq(x, y, z, u, v, w)))
def kd(i: Nat, j: Nat) -> Real:
    return real(1) if i == j else real(0)
def sgn(i: Nat) -> Real:
    return real(1) if i % 2 == 0 else -real(1)
def nZ(i: Nat) -> Real:
    return real(5) if i == 0 else real(5) if i == 1 else real(3) if i == 2 else real(1) if i == 3 else real(2) if i == 4 else real(0)
def nX(i: Nat) -> Real:
    return real(1.71) if i == 0 else real(-1.253) if i == 1 else real(-5.254) if i == 2 else real(3.82) if i == 3 else real(4.83) if i == 4 else real(0.2285)
def nY(i: Nat) -> Real:
    return real(1.252) if i == 0 else real(0.278) if i == 1 else real(-0.991) if i == 2 else real(1.984) if i == 3 else real(-3.33) if i == 4 else real(0.765)
def nP(i: Nat, k: Nat) -> Real:
    return nX(i) if k == 0 else nY(i) if k == 1 else real(0)
def enn() -> Real:
    return sum(nZ(a) * nZ(b) / sqrt(sum((nP(a, k) - nP(b, k))**2 for k in range(3))) for a in range(5) for b in range(a))
def fsz(n: Nat) -> Nat:
    return n * (n // 2 + 1)
def fio(n: Nat, a: Nat, b: Nat) -> Nat:
    return a * (n // 2 + 1) + (b - a) if b - a <= n // 2 else b * (n // 2 + 1) + (a + n - b)
def fi(n: Nat, a: Nat, b: Nat) -> Nat:
    return fio(n, min(a, b), max(a, b))
def fu(n: Nat, k: Nat) -> Nat:
    return k // (n // 2 + 1)
def fv(n: Nat, k: Nat) -> Nat:
    return (k // (n // 2 + 1) + k % (n // 2 + 1)) % n
def nJ() -> Nat: ...
def nK() -> Nat: ...
def nU() -> Nat: ...
def nR(i0: Nat) -> Nat: ...
def nT() -> Nat: ...
def nV() -> Nat: ...
def nW() -> Nat: ...
def tA(i0: Nat) -> Nat: ...
def tJ(i0: Nat) -> Nat: ...
def nG() -> Nat: ...
def nY2() -> Nat: ...
def mir(i0: Nat) -> Nat: ...
def nN() -> Nat: ...
def kid(i0: Nat) -> Nat: ...
def cut(i0: Nat) -> Nat: ...
def nS(i0: Nat) -> Nat: ...
def gcl(i0: Nat) -> Nat: ...
def nCl() -> Nat: ...
def aV0(i0: Nat) -> Real: ...
def cC(i0: Nat) -> Real: ...
def cC0() -> Real: ...
def epsH() -> Real: ...
def kk(i0: Nat) -> Real: ...
def kt0(i0: Nat) -> Real: ...
def flo() -> Real: ...
def uu(i0: Nat) -> Real: ...
def ut(i0: Nat) -> Real: ...
def rg0(i0: Nat, i1: Nat) -> Real: ...
def qq(i0: Nat, i1: Nat, i2: Nat) -> Real: ...
def ta0(i0: Nat) -> Real: ...
def tx0(i0: Nat) -> Real: ...
def ty0(i0: Nat) -> Real: ...
def tz0(i0: Nat) -> Real: ...
def tw(i0: Nat) -> Real: ...
def cv(i0: Nat) -> Real: ...
def cw(i0: Nat) -> Real: ...
def gae(i0: Nat) -> Real: ...
def gx(i0: Nat) -> Real: ...
def gy(i0: Nat) -> Real: ...
def gz(i0: Nat) -> Real: ...
def gc(i0: Nat) -> Real: ...
def eta() -> Real: ...
def dlt() -> Real: ...
def e1() -> Real: ...
def Yd(i0: Nat, i1: Nat) -> Real: ...
def Ph(i0: Nat, i1: Nat) -> Real: ...
def Kz(i0: Nat, i1: Nat) -> Real: ...
def Kx(i0: Nat, i1: Nat) -> Real: ...
def F2(i0: Nat, i1: Nat) -> Real: ...
def ht(i0: Nat, i1: Nat) -> Real: ...
def cen(i0: Nat, i1: Nat) -> Real: ...
def hw(i0: Nat) -> Real: ...
def ga0(i: Nat) -> Real:
    return gae(gcl(i))
@table(nJ())
def aV(j: Nat) -> Real:
    return max(aV0(j), 0.000000001)
@table(nK())
def kt(j: Nat) -> Real:
    return max(kt0(j), 0.000000001)
def rg(s: Nat, i: Nat) -> Real:
    return abs(rg0(s, i // 1024) + (rg0(s, i // 1024 + 1) - rg0(s, i // 1024)) * (i % 1024) / 1024)
def glo(c: Real, a: Real, r: Real, s: Real) -> Real:
    return c * exp(-a * s**2) if 0 <= c else c * exp(-a * r**2)
def cellU(r: Real, s: Real) -> Real:
    return max(1 / s + flo() + sum(glo(-kk(j), kt(j), r, s) for j in range(nK())), 0) * sum(glo(uu(j), ut(j), r, s) for j in range(nU()))
assert rg(0, 0) == 0 and 0 <= epsH() and all(0 <= cC(j) for j in range(nJ())) and 0 < rg(0, nR(0)) and 1 / rg(0, nR(0)) <= cC0() and rg(0, 1) <= epsH() and all(i == 0 or (0 < rg(0, i) and 1 / rg(0, i) <= cC0() + epsH() / rg(0, i + 1)**2 + sum(glo(cC(j), aV(j), rg(0, i), rg(0, i + 1)) for j in range(nJ()))) for i in range(nR(0)))
rEnd = rg(1, nR(1))
wEnd = flo() + sum(-abs(-kk(j)) * exp(-kt(j) * rEnd**2) for j in range(nK()))
assert rg(1, 0) == 0 and all(0 <= ut(j) for j in range(nU())) and all(0 <= kk(j) for j in range(nK())) and 1 <= max(wEnd, 0) * sum(uu(j) if ut(j) == 0 else -abs(uu(j)) * exp(-ut(j) * rEnd**2) for j in range(nU())) and all(1 <= cellU(rg(1, i), rg(1, i + 1)) for i in range(nR(1)))
@table(nT())
def ta(k: Nat) -> Real:
    return aV(tJ(k)) if k < nW() else max(ta0(k), 0.000000001)
@table(nT())
def tx(k: Nat) -> Real:
    return nX(tA(k)) if k < nW() else tx0(k)
@table(nT())
def ty(k: Nat) -> Real:
    return nY(tA(k)) if k < nW() else ty0(k)
@table(nT())
def tz(k: Nat) -> Real:
    return 0 if k < nW() else tz0(k)
@table(nK(), 6 * nJ())
def oa(k: Nat, i: Nat) -> Real:
    return 2 * kt(k) * aV(i % nJ()) / (2 * kt(k) - aV(i % nJ())) if aV(i % nJ()) < 2 * kt(k) else 1
@table(nK(), 6 * nJ())
def oc(k: Nat, i: Nat) -> Real:
    return qq(k, i // nJ(), i % nJ()) / p32(pi / (2 * kt(k) + oa(k, i)))
def ons(k: Nat) -> Real:
    return (15 + p32(pi / (2 * kt(k) + 2 * kt(k))) * sum(ovl(oa(k, i), nX(i // nJ()), nY(i // nJ()), 0, oc(k, i), oa(k, j), nX(j // nJ()), nY(j // nJ()), 0, oc(k, j)) for i in range(6 * nJ()) for j in range(6 * nJ()))) / 2
assert nV() <= nW() and nW() <= nT() and all(tA(k) < 6 and tJ(k) < nJ() and 0 <= cw(k) for k in range(nW())) and all(aV(i % nJ()) < 2 * kt(k) or qq(k, i // nJ(), i % nJ()) == 0 for k in range(nK()) for i in range(6 * nJ())) and all(sum(kd(tA(k), a) * kd(tJ(k), j) * cv(k) for k in range(nV())) - sum(kd(tA(k), a) * kd(tJ(k), j) * cw(k) for k in range(nW())) <= sum(kk(k) * qq(k, a, j) for k in range(nK())) - nZ(a) * cC(j) for a in range(6) for j in range(nJ()))
def th() -> Real:
    return 1 / 2 - 64 * epsH()
@table(2, nT())
def bc(s: Nat, k: Nat) -> Real:
    return -tw(k) if s == 0 else 2 * ta(k) * tw(k) + (cv(k) if k < nV() else 0) - 2 * (cw(k) if k < nW() else 0)
def b0(s: Nat) -> Real:
    return th() - eta() if s == 0 else -e1() - dlt()
def amax(a: Real, d: Real, h: Real) -> Real:
    return exp(-a * max(abs(d) - h, 0)**2)
def aup(a: Real, d: Real, h: Real, s: Real) -> Real:
    return exp(-a * d**2 - 2 * a * d * h * s) if a * h**2 < 0.2 else amax(a, d, h)
def alo(a: Real, d: Real, h: Real, s: Real) -> Real:
    return exp(-a * (d**2 + h**2)) * (1 - 2 * a * d * h * s) if abs(2 * a * d * h) < 1 else 0
def axs(c: Real, a: Real, d: Real, h: Real, m: Nat, i: Nat) -> Real:
    e = d - h + (2 * real(i // 2) + 1) * (h / m)
    return alo(a, e, h / m, sgn(i)) if 0 <= c else aup(a, e, h / m, sgn(i))
def leaf(s: Nat, x: Real, y: Real, z: Real, h: Real, m: Nat) -> Nat:
    nt = nT()
    @table(nt)
    def top(k: Nat) -> Real:
        return amax(ta(k), x - tx(k), h) * amax(ta(k), y - ty(k), h) * amax(ta(k), z - tz(k), h)
    @table(nt)
    def far(k: Nat) -> Nat:
        return 0 if abs(bc(s, k)) * top(k) < 0.0002 else 1
    base = b0(s) + sum(min(bc(s, k), 0) * top(k) if far(k) == 0 else 0 for k in range(nt))
    @table(2 * m, nt)
    def ex(i: Nat, k: Nat) -> Real:
        return 0 if far(k) == 0 else bc(s, k) * axs(bc(s, k), ta(k), x - tx(k), h, m, i)
    @table(2 * m, nt)
    def ey(i: Nat, k: Nat) -> Real:
        return 0 if far(k) == 0 else axs(bc(s, k), ta(k), y - ty(k), h, m, i)
    @table(2 * m, nt)
    def ez(i: Nat, k: Nat) -> Real:
        return 0 if far(k) == 0 else axs(bc(s, k), ta(k), z - tz(k), h, m, i)
    return sum(0 if 0 <= base + sum(0 if far(k) == 0 else ex(i, k) * ey(j, k) * ez(l, k) for k in range(nt)) else 1 for i in range(2 * m) for j in range(2 * m) for l in range(2 * m))
def child(n: Nat, c: Nat, i: Nat, j: Nat, l: Nat) -> Nat:
    return 0 if n < c and c < nN() and nS(c) == nS(n) and hw(c) == hw(n) / 2 and cen(c, 0) == cen(n, 0) + sgn(i) * (hw(n) / 2) and cen(c, 1) == cen(n, 1) + sgn(j) * (hw(n) / 2) and cen(c, 2) == cen(n, 2) + sgn(l) * (hw(n) / 2) else 1
assert all(s < nN() and nS(s) == s and hw(s) == 128 and cen(s, 0) == 0 and cen(s, 1) == 0 and cen(s, 2) == 0 and 0 <= b0(s) + sum(-abs(bc(s, k)) * exp(-ta(k) * real(90)**2) for k in range(nT())) for s in range(2)) and all(abs(tx(k)) <= 38 and abs(ty(k)) <= 38 and abs(tz(k)) <= 38 for k in range(nT())) and all((kid(n) == 0 and 0 < cut(n) and 0 < hw(n) and leaf(nS(n), cen(n, 0), cen(n, 1), cen(n, 2), hw(n), cut(n)) == 0) or all(child(n, kid(n) + 4 * i + 2 * j + l, i, j, l) == 0 for i in range(2) for j in range(2) for l in range(2)) for n in range(nN()))
def Lm() -> Nat: ...
def Lmo() -> Nat: ...
def Ln() -> Nat: ...
def Lne() -> Nat: ...
def Lnc() -> Nat: ...
def Lnp() -> Nat: ...
def Lci(i0: Nat) -> Nat: ...
def Lcj(i0: Nat) -> Nat: ...
def Lct(i0: Nat) -> Nat: ...
def LpI(i0: Nat) -> Nat: ...
def LpJ(i0: Nat) -> Nat: ...
def Lpc(i0: Nat, i1: Nat) -> Nat: ...
def Lpx(i0: Nat, i1: Nat) -> Nat: ...
def La0(i0: Nat) -> Real: ...
def Lx(i0: Nat) -> Real: ...
def Ly(i0: Nat) -> Real: ...
def Lz0(i0: Nat) -> Real: ...
def Lc(i0: Nat) -> Real: ...
def La(i: Nat) -> Real:
    return max(La0(i), 0.000000001)
def Lz(i: Nat) -> Real:
    return Lz0(i) if i < Lmo() else 0
@table(Lnc())
def LPa(k: Nat) -> Real:
    return La(Lci(k)) + La(Lcj(k))
@table(Lnc())
def LPx(k: Nat) -> Real:
    return ctr(La(Lci(k)), Lx(Lci(k)), La(Lcj(k)), Lx(Lcj(k)))
@table(Lnc())
def LPy(k: Nat) -> Real:
    return ctr(La(Lci(k)), Ly(Lci(k)), La(Lcj(k)), Ly(Lcj(k)))
@table(Lnc())
def LPz(k: Nat) -> Real:
    return ctr(La(Lci(k)), Lz(Lci(k)), La(Lcj(k)), sgn(Lct(k)) * Lz(Lcj(k)))
@table(Lnc())
def LPc(k: Nat) -> Real:
    return mco(La(Lci(k)), Lx(Lci(k)), Ly(Lci(k)), Lz(Lci(k)), Lc(Lci(k)), La(Lcj(k)), Lx(Lcj(k)), Ly(Lcj(k)), sgn(Lct(k)) * Lz(Lcj(k)), Lc(Lcj(k)))
def Lpar(p: Nat) -> Nat:
    return 0 if p < Lne() else 1
def Llen(s: Nat) -> Nat:
    return Lm() if s == 0 else Lmo()
assert all(Lpx(i, j) < Lnp() and ((LpI(Lpx(i, j)) == i and LpJ(Lpx(i, j)) == j) or (LpI(Lpx(i, j)) == j and LpJ(Lpx(i, j)) == i)) for i in range(Lm() + Lmo()) for j in range(Lm() + Lmo())) and all(Lpc(k, t) < Lnc() and Lci(Lpc(k, t)) == LpI(k) % Lm() and Lcj(Lpc(k, t)) == LpJ(k) % Lm() and (Lct(Lpc(k, t)) == t or Lmo() <= LpJ(k) % Lm()) for k in range(Lnp()) for t in range(2)) and Lmo() <= Lm()
@table(2, Lm(), Lm())
def LS(s: Nat, i: Nat, j: Nat) -> Real:
    return 2 * sum(sgn(s * t) * ovl(La(i), Lx(i), Ly(i), Lz(i), Lc(i), La(j), Lx(j), Ly(j), sgn(t) * Lz(j), Lc(j)) for t in range(2))
def LC(i0: Nat, i1: Nat) -> Real: ...
@table(Ln(), Lm())
def LSC(q: Nat, i: Nat) -> Real:
    return sum(LS(Lpar(q), i, j) * LC(q, j) for j in range(Llen(Lpar(q))))
assert psd(Ln(), lambda p, q: kd(p, q) - (sum(LC(p, i) * LSC(q, i) for i in range(Llen(Lpar(q)))) if Lpar(p) == Lpar(q) else 0))
def emb(i0: Nat, i1: Nat) -> Nat: ...
@table(nG())
def ga(i: Nat) -> Real:
    return max(ga0(i), 0.000000001)
@table(nY2(), nG())
def Yc(p: Nat, k: Nat) -> Real:
    return sum(LC(p, i) * (kd(emb(i, 0), k) + sgn(Lpar(p)) * kd(emb(i, 1), k)) for i in range(Llen(Lpar(p)))) if p < Ln() else Yd(p, k)
assert Ln() <= nY2() and all(emb(i, t) < nG() and ga0(emb(i, t)) == La0(i) and gx(emb(i, t)) == Lx(i) and gy(emb(i, t)) == Ly(i) and gz(emb(i, t)) == sgn(t) * Lz(i) and gc(emb(i, t)) == Lc(i) for i in range(Lm()) for t in range(2)) and all(mir(i) < nG() and mir(mir(i)) == i and ga0(mir(i)) == ga0(i) and gx(mir(i)) == gx(i) and gy(mir(i)) == gy(i) and gz(mir(i)) == -gz(i) and gc(mir(i)) == gc(i) for i in range(nG()))
@table(nG(), nG())
def gS(i: Nat, j: Nat) -> Real:
    return ovl(ga(i), gx(i), gy(i), gz(i), gc(i), ga(j), gx(j), gy(j), gz(j), gc(j))
@table(nG(), nG())
def gpa(i: Nat, j: Nat) -> Real:
    return ga(i) + ga(j)
@table(nG(), nG())
def gpx(i: Nat, j: Nat) -> Real:
    return ctr(ga(i), gx(i), ga(j), gx(j))
@table(nG(), nG())
def gpy(i: Nat, j: Nat) -> Real:
    return ctr(ga(i), gy(i), ga(j), gy(j))
@table(nG(), nG())
def gpz(i: Nat, j: Nat) -> Real:
    return ctr(ga(i), gz(i), ga(j), gz(j))
@table(nG(), nG())
def gpc(i: Nat, j: Nat) -> Real:
    return mco(ga(i), gx(i), gy(i), gz(i), gc(i), ga(j), gx(j), gy(j), gz(j), gc(j))
@table(nT())
def tf(k: Nat) -> Real:
    return 2 * ta(k) * tw(k) / p32(pi / ta(k))
@table(nG(), nG())
def Jgg(i: Nat, j: Nat) -> Real:
    return cou(ga(i), gx(i), gy(i), gz(i), gc(i), ga(j), gx(j), gy(j), gz(j), gc(j))
@table(nT(), nG())
def Jtg(i: Nat, j: Nat) -> Real:
    return cou(ta(i), tx(i), ty(i), tz(i), 1, ga(j), gx(j), gy(j), gz(j), gc(j))
@table(nG(), nY2())
def JgY(i: Nat, j: Nat) -> Real:
    return sum(Yc(j, k) * Jgg(i, k) for k in range(nG()))
@table(nT(), nY2())
def JtY(i: Nat, j: Nat) -> Real:
    return sum(Yc(j, k) * Jtg(i, k) for k in range(nG()))
@table(nY2(), nY2())
def JYY(i: Nat, j: Nat) -> Real:
    return sum(Yc(i, k) * JgY(k, j) for k in range(nG()))
@table(nY2(), nT() + nY2())
def JK(i: Nat, j: Nat) -> Real:
    return sum(JYY(i, k) * Kx(k, j) for k in range(nY2()))
assert 0 < eta() and 0 < dlt() and all(0 <= tw(k) for k in range(nT())) and psd(nT() + nY2(), lambda i, j: (tf(i) * (kd(i, j) - ((cou(ta(i), tx(i), ty(i), tz(i), 1, ta(j), tx(j), ty(j), tz(j), 1) * tf(j) if j < nT() else 0) + 2 * sum(JtY(i, k) * Kx(k, j) for k in range(nY2()))) * (1 / (4 * pi * eta()))) if i < nT() else 2 * Kx(i - nT(), j) + (0 if j < nT() else F2(i - nT(), j - nT()))) - 1 / (4 * pi * eta()) * sum(Kx(k, i) * JK(k, j) for k in range(nY2())))
def wt2(k: Nat, l: Nat) -> Real:
    return real(2) if l < k else kd(k, l)
@table(nV(), nV())
def vva(k: Nat, l: Nat) -> Real:
    return ta(k) + ta(l)
@table(nV(), nV())
def vvx(k: Nat, l: Nat) -> Real:
    return ctr(ta(k), tx(k), ta(l), tx(l))
@table(nV(), nV())
def vvy(k: Nat, l: Nat) -> Real:
    return ctr(ta(k), ty(k), ta(l), ty(l))
@table(nV(), nV())
def vvz(k: Nat, l: Nat) -> Real:
    return ctr(ta(k), tz(k), ta(l), tz(l))
@table(nV(), nV())
def vvc(k: Nat, l: Nat) -> Real:
    return mco(ta(k), tx(k), ty(k), tz(k), wt2(k, l) * cv(k), ta(l), tx(l), ty(l), tz(l), cv(l))
@table(nG(), nV())
def gva(j: Nat, k: Nat) -> Real:
    return ga(j) + ta(k)
@table(nG(), nV())
def gvx(j: Nat, k: Nat) -> Real:
    return ctr(ga(j), gx(j), ta(k), tx(k))
@table(nG(), nV())
def gvy(j: Nat, k: Nat) -> Real:
    return ctr(ga(j), gy(j), ta(k), ty(k))
@table(nG(), nV())
def gvz(j: Nat, k: Nat) -> Real:
    return ctr(ga(j), gz(j), ta(k), tz(k))
@table(nG(), nV())
def gvc(j: Nat, k: Nat) -> Real:
    return mco(ga(j), gx(j), gy(j), gz(j), gc(j), ta(k), tx(k), ty(k), tz(k), cv(k))
@table(nV(), nV())
def vab(k: Nat, l: Nat) -> Real:
    return abs(vvc(k, l))
one = real(1)
def ovf(a: Real, x: Real, y: Real, zz: Real, b: Real, u: Real, v: Real, d: Real) -> Real:
    w = one / (a + b)
    p = x - u
    q = y - v
    return d * w * sqrt(w) * exp(b * a * w * (zz - p * p - q * q))
gmin = 0.000000001
@table(nCl(), nCl(), nV(), nV())
def VT1(i: Nat, j: Nat, k: Nat, l: Nat) -> Real:
    a = max(gae(i), gmin) + max(gae(j), gmin)
    w = one / (a + vva(k, l))
    return vvc(k, l) * w * sqrt(w)
@table(nCl(), nCl(), nV(), nV())
def VT2(i: Nat, j: Nat, k: Nat, l: Nat) -> Real:
    a = max(gae(i), gmin) + max(gae(j), gmin)
    w = one / (a + vva(k, l))
    return vva(k, l) * a * w
def ovg(z: Real, p: Real, q: Real) -> Real:
    return z - p * p - q * q
def V2f(i: Nat, j: Nat) -> Real:
    t = 1e-17 / abs(gS(i, j))
    a = gcl(i)
    b = gcl(j)
    x = gpx(i, j)
    y = gpy(i, j)
    zz = -gpz(i, j)**2
    return gpc(i, j) * p32(pi) * sum(0 if vab(k, l) < t else VT1(a, b, k, l) * exp(VT2(a, b, k, l) * ovg(zz, x - vvx(k, l), y - vvy(k, l))) for k in range(nV()) for l in range(k + 1))
@table(nG(), nG())
def V2r(i: Nat, j: Nat) -> Real:
    return V2f(i, j) if j <= i and i + j <= mir(i) + mir(j) else 0
def V2s(i: Nat, j: Nat) -> Real:
    return V2r(i, j) if j <= i else V2r(j, i)
def V2(i: Nat, j: Nat) -> Real:
    return V2s(i, j) if i + j <= mir(i) + mir(j) else V2s(mir(i), mir(j))
@table(nG(), nG())
def gL(i: Nat, j: Nat) -> Real:
    return sum(ovl1(ga(i), gx(i), gy(i), gz(i), gc(i), gva(j, k), gvx(j, k), gvy(j, k), gvz(j, k), gvc(j, k)) for k in range(nV()))
def gT(i: Nat, j: Nat) -> Real:
    return ovl1(ga(i), gx(i), gy(i), gz(i), gc(i), ga(j), gx(j), gy(j), gz(j), gc(j))
@table(nG(), nG())
def gVr(i: Nat, j: Nat) -> Real:
    return sum(0 if cv(k) == 0 else ovl(gpa(i, j), gpx(i, j), gpy(i, j), gpz(i, j), gpc(i, j), ta(k), tx(k), ty(k), tz(k), cv(k)) for k in range(nV())) if j <= i else 0
def gV(i: Nat, j: Nat) -> Real:
    return gVr(i, j) if j <= i else gVr(j, i)
@table(nG(), nG())
def gWr(i: Nat, j: Nat) -> Real:
    return sum(0 if cw(k) == 0 else ovl(gpa(i, j), gpx(i, j), gpy(i, j), gpz(i, j), gpc(i, j), ta(k), tx(k), ty(k), tz(k), cw(k)) for k in range(nW())) if j <= i else 0
def gW(i: Nat, j: Nat) -> Real:
    return gWr(i, j) if j <= i else gWr(j, i)
@table(nG(), nG())
def gH(i: Nat, j: Nat) -> Real:
    return gV(i, j) - th() * gT(i, j)
def gB(i: Nat, j: Nat) -> Real:
    return th()**2 * ovl2(ga(i), gx(i), gy(i), gz(i), gc(i), ga(j), gx(j), gy(j), gz(j), gc(j)) - th() * (gL(i, j) + gL(j, i)) + V2(i, j)
@table(nG(), nG())
def gA(i: Nat, j: Nat) -> Real:
    return gH(i, j) - 2 * gW(i, j) + e1() * gS(i, j) - 1 / dlt() * (gB(i, j) + real(nG()) * (real(nV())**2 * 1e-17) * kd(i, j))
@table(nG(), nG())
def gX(i: Nat, j: Nat) -> Real:
    return 1 / dlt() * gH(i, j) - gS(i, j)
@table(nG(), nY2())
def Zz(i: Nat, j: Nat) -> Real:
    return sum(Yc(k, i) * Kz(k, j) for k in range(nY2())) + e1() * Ph(i, j)
@table(nG(), nY2())
def AP(i: Nat, j: Nat) -> Real:
    return sum(gA(i, k) * Ph(k, j) for k in range(nG()))
@table(nG(), nY2())
def XZ(i: Nat, j: Nat) -> Real:
    return sum(gX(i, k) * Zz(k, j) for k in range(nG()))
@table(nG(), nY2())
def SZ(i: Nat, j: Nat) -> Real:
    return sum(gS(i, k) * Zz(k, j) for k in range(nG()))
@table(nG(), nY2())
def SP(i: Nat, j: Nat) -> Real:
    return sum(gS(i, k) * Ph(k, j) for k in range(nG()))
@table(nY2(), nY2())
def Em(i: Nat, j: Nat) -> Real:
    return kd(i, j) - sum(Yc(i, k) * SP(k, j) for k in range(nG()))
@table(nY2(), nY2())
def FE(i: Nat, j: Nat) -> Real:
    return sum(F2(i, k) * Em(k, j) for k in range(nY2()))
assert psd(nY2(), lambda i, j: sum(Ph(k, i) * AP(k, j) for k in range(nG())) + 2 * sum(Ph(k, i) * XZ(k, j) for k in range(nG())) - 1 / dlt() * sum(Zz(k, i) * SZ(k, j) for k in range(nG())) + 2 * Kz(i, j) - sum(Em(k, i) * FE(k, j) for k in range(nY2())) - (ht(i, j) if i < Ln() and j < Ln() else 0))
def fd(i0: Nat) -> Nat: ...
def fo(i0: Nat, i1: Nat, i2: Nat) -> Nat: ...
def rk(i0: Nat, i1: Nat) -> Nat: ...
def bd(i0: Nat) -> Nat: ...
def bp(i0: Nat, i1: Nat) -> Nat: ...
def bq(i0: Nat, i1: Nat) -> Nat: ...
def ec(i0: Nat) -> Nat: ...
def er(i0: Nat) -> Nat: ...
def nE() -> Nat: ...
def fs(i0: Nat, i1: Nat, i2: Nat) -> Real: ...
def f0(i0: Nat, i1: Nat) -> Real: ...
def Zc(i0: Nat, i1: Nat) -> Real: ...
def Zh(i0: Nat, i1: Nat) -> Real: ...
def zN() -> Real: ...
def bw(i0: Nat, i1: Nat) -> Real: ...
def bs(i0: Nat, i1: Nat, i2: Nat) -> Real: ...
def uR() -> Real: ...
def uT() -> Real: ...
def mR() -> Real: ...
def mT() -> Real: ...
def pr2(p: Nat, q: Nat) -> Nat:
    return (Lpar(p) + Lpar(q)) % 2
def fF(t: Nat, p: Nat, q: Nat, k: Nat) -> Real:
    return fs(t, p, q) * (real(fd(fo(t, p, q) + k)) - 32768)
@table(3, Ln(), Ln())
def fsum(t: Nat, p: Nat, q: Nat) -> Real:
    return sum(real(fd(fo(t, p, q) + k)) for k in range(rk(t, pr2(p, q))))
def ZZ(t: Nat, p: Nat, q: Nat, r: Nat, s: Nat) -> Real:
    u = fo(t, p, q)
    v = fo(t, r, s)
    return 0 if pr2(p, q) != pr2(r, s) or fs(t, p, q) == 0 or fs(t, r, s) == 0 else fs(t, p, q) * fs(t, r, s) * (real(sum(fd(u + k) * fd(v + k) for k in range(rk(t, pr2(p, q))))) - 32768 * (fsum(t, p, q) + fsum(t, r, s)) + 1073741824 * real(rk(t, pr2(p, q))))
def ZQ(p: Nat, q: Nat, r: Nat, s: Nat) -> Real:
    return ZZ(2, p, q, r, s)
def Tf(p: Nat, q: Nat, r: Nat, s: Nat) -> Real:
    return ZZ(0, p, r, s, q) - 2 * ZZ(1, p, s, r, q) - ZZ(1, p, r, s, q) + ZZ(2, p, q, r, s) + kd(q, s) * (zN() * kd(p, r) - Zc(p, r))
def zb(p: Nat, q: Nat) -> Real:
    return sum(fF(0, p, q, k) * f0(pr2(p, q), k) for k in range(rk(0, pr2(p, q))))
def T1(p: Nat, r: Nat) -> Real:
    return sum(ZZ(0, p, q, r, q) + 3 * ZZ(1, p, q, r, q) - 2 * ZZ(2, p, q, r, q) - 2 * ZZ(2, q, p, q, r) + ZZ(2, q, p, r, q) + ZZ(2, p, q, q, r) for q in range(Ln())) + 2 * zb(p, r) + 14 * Zc(p, r) - Zh(p, r) - 28 * zN() * kd(p, r)
def T0() -> Real:
    return sum(f0(b, k)**2 for b in range(2) for k in range(rk(0, b))) + sum(4 * ZZ(2, p, q, p, q) - 2 * ZZ(2, p, q, q, p) for p in range(Ln()) for q in range(Ln())) + 2 * sum(Zh(p, p) for p in range(Ln())) + 210 * zN()
assert 0 <= zN() and psd(Ln(), lambda p, q: Zc(p, q)) and psd(Ln(), lambda p, q: Zh(p, q)) and psd(Ln(), lambda p, q: ht(p, q) - T1(p, q)) and all(Lpar(p) == Lpar(q) or Zc(p, q) == 0 for p in range(Ln()) for q in range(Ln()))
assert all(bp(b, k) < Ln() and bq(b, k) < Ln() and pr2(bp(b, k), bq(b, k)) == b and all(bs(b, s, k) != 0 for s in range(2)) for b in range(2) for k in range(bd(b))) and all(sum(bw(b, k) * (kd(bp(b, k), p) * kd(bq(b, k), q) + kd(bq(b, k), p) * kd(bp(b, k), q)) for b in range(2) for k in range(bd(b))) == 1 for p in range(Ln()) for q in range(Ln()))
@table(40)
def pw2(k: Nat) -> Nat:
    return 2**k
def rnd(x: Real, k: Nat, a: Nat) -> Nat:
    return a if k == 0 else rnd(x, k - 1, a if x < real(a + pw2(k - 1)) else a + pw2(k - 1))
@table(Lnc())
def Lq(a: Nat) -> Real:
    return abs(LPc(a)) * p32(pi / LPa(a))
def uw(p: Real, q: Real, j: Nat) -> Real:
    return 1 / (p * q + ut(j) * (p + q))
assert all(LPa(er(ec(a))) == LPa(a) for a in range(Lnc())) and sum(abs(uu(j)) for j in range(nU())) <= 2000 and all(sum(abs(LC(p, i)) for i in range(Llen(Lpar(p)))) <= 1000 for p in range(Ln())) and all(abs(bs(b, s, k)) <= 1 for b in range(2) for s in range(2) for k in range(bd(b)))
tiny = 5e-28
def lower() -> Real:
    return enn() + 15 * (e1() - 16 * cC0()) - 105 * flo() - sum(kk(k) * ons(k) for k in range(nK())) - T0()
def Um() -> Nat: ...
def Umo() -> Nat: ...
def Un() -> Nat: ...
def Une() -> Nat: ...
def Unc() -> Nat: ...
def Unp() -> Nat: ...
def Uci(i0: Nat) -> Nat: ...
def Ucj(i0: Nat) -> Nat: ...
def Uct(i0: Nat) -> Nat: ...
def UpI(i0: Nat) -> Nat: ...
def UpJ(i0: Nat) -> Nat: ...
def Upc(i0: Nat, i1: Nat) -> Nat: ...
def Upx(i0: Nat, i1: Nat) -> Nat: ...
def Ua0(i0: Nat) -> Real: ...
def Ux(i0: Nat) -> Real: ...
def Uy(i0: Nat) -> Real: ...
def Uz0(i0: Nat) -> Real: ...
def Uc(i0: Nat) -> Real: ...
def Ua(i: Nat) -> Real:
    return max(Ua0(i), 0.000000001)
def Uz(i: Nat) -> Real:
    return Uz0(i) if i < Umo() else 0
@table(Unc())
def UPa(k: Nat) -> Real:
    return Ua(Uci(k)) + Ua(Ucj(k))
@table(Unc())
def UPx(k: Nat) -> Real:
    return ctr(Ua(Uci(k)), Ux(Uci(k)), Ua(Ucj(k)), Ux(Ucj(k)))
@table(Unc())
def UPy(k: Nat) -> Real:
    return ctr(Ua(Uci(k)), Uy(Uci(k)), Ua(Ucj(k)), Uy(Ucj(k)))
@table(Unc())
def UPz(k: Nat) -> Real:
    return ctr(Ua(Uci(k)), Uz(Uci(k)), Ua(Ucj(k)), sgn(Uct(k)) * Uz(Ucj(k)))
@table(Unc())
def UPc(k: Nat) -> Real:
    return mco(Ua(Uci(k)), Ux(Uci(k)), Uy(Uci(k)), Uz(Uci(k)), Uc(Uci(k)), Ua(Ucj(k)), Ux(Ucj(k)), Uy(Ucj(k)), sgn(Uct(k)) * Uz(Ucj(k)), Uc(Ucj(k)))
def Upar(p: Nat) -> Nat:
    return 0 if p < Une() else 1
def Ulen(s: Nat) -> Nat:
    return Um() if s == 0 else Umo()
assert all(Upx(i, j) < Unp() and ((UpI(Upx(i, j)) == i and UpJ(Upx(i, j)) == j) or (UpI(Upx(i, j)) == j and UpJ(Upx(i, j)) == i)) for i in range(Um() + Umo()) for j in range(Um() + Umo())) and all(Upc(k, t) < Unc() and Uci(Upc(k, t)) == UpI(k) % Um() and Ucj(Upc(k, t)) == UpJ(k) % Um() and (Uct(Upc(k, t)) == t or Umo() <= UpJ(k) % Um()) for k in range(Unp()) for t in range(2)) and Umo() <= Um()
@table(2, Um(), Um())
def US(s: Nat, i: Nat, j: Nat) -> Real:
    return 2 * sum(sgn(s * t) * ovl(Ua(i), Ux(i), Uy(i), Uz(i), Uc(i), Ua(j), Ux(j), Uy(j), sgn(t) * Uz(j), Uc(j)) for t in range(2))
def Uraw(i0: Nat, i1: Nat, i2: Nat) -> Real: ...
def dc(i0: Nat) -> Real: ...
def nD() -> Nat: ...
def dor(i0: Nat, i1: Nat) -> Nat: ...
def grp(i0: Nat) -> Nat: ...
def Ucnt(s: Nat) -> Nat:
    return Une() if s == 0 else Un() - Une()
@table(Ucnt(0), Ulen(0))
def GS0(i: Nat, p: Nat) -> Real:
    return sum(US(0, p, q) * Uraw(0, i, q) for q in range(Ulen(0)))
@table(Ucnt(0), Ucnt(0))
def GW0(i: Nat, j: Nat) -> Real:
    return sum(Uraw(0, j, p) * GS0(i, p) for p in range(Ulen(0))) - sum(GW0(k, j) * GW0(k, i) / GW0(k, k) for k in range(i))
@table(Ucnt(0), Ulen(0))
def GU0(i: Nat, p: Nat) -> Real:
    return (Uraw(0, i, p) - sum(GW0(k, i) / sqrt(GW0(k, k)) * GU0(k, p) for k in range(i))) / sqrt(GW0(i, i))
@table(Ucnt(1), Ulen(1))
def GS1(i: Nat, p: Nat) -> Real:
    return sum(US(1, p, q) * Uraw(1, i, q) for q in range(Ulen(1)))
@table(Ucnt(1), Ucnt(1))
def GW1(i: Nat, j: Nat) -> Real:
    return sum(Uraw(1, j, p) * GS1(i, p) for p in range(Ulen(1))) - sum(GW1(k, j) * GW1(k, i) / GW1(k, k) for k in range(i))
@table(Ucnt(1), Ulen(1))
def GU1(i: Nat, p: Nat) -> Real:
    return (Uraw(1, i, p) - sum(GW1(k, i) / sqrt(GW1(k, k)) * GU1(k, p) for k in range(i))) / sqrt(GW1(i, i))
@table(Un(), Um())
def UC(p: Nat, i: Nat) -> Real:
    return GU0(p, i) if p < Une() else GU1(p - Une(), i) if i < Umo() else 0
def att(a: Real, x: Real, y: Real, z: Real, c: Real) -> Real:
    return sum(nZ(k) * (c * (2 * pi / a * bo(a * dsq(x, y, z, nX(k), nY(k), 0)))) for k in range(5))
def hco(a: Real, x: Real, y: Real, z: Real, c: Real, b: Real, u: Real, v: Real, w: Real, d: Real) -> Real:
    return -ovl1(a, x, y, z, c, b, u, v, w, d) / 2 - att(a + b, ctr(a, x, b, u), ctr(a, y, b, v), ctr(a, z, b, w), mco(a, x, y, z, c, b, u, v, w, d))
@table(2, Um(), Um())
def UH(s: Nat, i: Nat, j: Nat) -> Real:
    return 2 * sum(sgn(s * t) * hco(Ua(i), Ux(i), Uy(i), Uz(i), Uc(i), Ua(j), Ux(j), Uy(j), sgn(t) * Uz(j), Uc(j)) for t in range(2))
@table(Un(), Um())
def UHC(q: Nat, i: Nat) -> Real:
    return sum(UH(Upar(q), i, j) * UC(q, j) for j in range(Ulen(Upar(q))))
@table(Un(), Un())
def Uh(p: Nat, q: Nat) -> Real:
    return sum(UC(p, i) * UHC(q, i) for i in range(Ulen(Upar(q)))) if Upar(p) == Upar(q) else 0
@table(nD(), 15)
def oc9(d: Nat, i: Nat) -> Nat:
    return dor(d, i % 9)
def cof(d: Nat, e: Nat, i: Nat, j: Nat) -> Nat:
    return prod(1 if k == i or k == j or oc9(d, k) == oc9(e, k) else 0 for k in range(15))
assert all(dor(d, i) < Un() and grp(dor(d, i)) == i for d in range(nD()) for i in range(9)) and all(prod(sgn(Upar(oc9(d, i))) for i in range(15)) == 1 for d in range(nD())) and all(0 < GW0(i, i) for i in range(Ucnt(0))) and all(0 < GW1(i, i) for i in range(Ucnt(1)))
def upper() -> Real:
    def kf(a: Nat, b: Nat, t: Nat) -> Real:
        return cou(UPa(a), UPx(a), UPy(a), UPz(a), UPc(a), UPa(b), UPx(b), UPy(b), sgn(t) * UPz(b), UPc(b))
    @table(Unc())
    def pl(a: Nat) -> Nat:
        return 1 if Umo() <= Uci(a) and Umo() <= Ucj(a) else 0
    @table(Unp())
    def pp(a: Nat) -> Nat:
        return (UpI(a) // Um() + UpJ(a) // Um()) % 2
    @table(fsz(Unc()), 2)
    def JJ(k: Nat, t: Nat) -> Real:
        return 0 if t == 1 and (pl(fu(Unc(), k)) == 1 or pl(fv(Unc(), k)) == 1) else kf(fu(Unc(), k), fv(Unc(), k), t)
    def EE(s: Nat, a: Nat, b: Nat) -> Real:
        return (1 + sgn(s)) * JJ(fi(Unc(), a, b), 0) if pl(a) == 1 or pl(b) == 1 else JJ(fi(Unc(), a, b), 0) + sgn(s) * JJ(fi(Unc(), a, b), 1)
    def E2(s: Nat, a: Nat, b: Nat) -> Real:
        return (1 + sgn(UpJ(b) // Um())) * EE(s, a, Upc(b, 0)) if Upc(b, 0) == Upc(b, 1) else EE(s, a, Upc(b, 0)) + sgn(UpJ(b) // Um()) * EE(s, a, Upc(b, 1))
    def E3(a: Nat, b: Nat) -> Real:
        return (1 + sgn(UpJ(a) // Um())) * E2(pp(b), Upc(a, 0), b) if Upc(a, 0) == Upc(a, 1) else E2(pp(b), Upc(a, 0), b) + sgn(UpJ(a) // Um()) * E2(pp(b), Upc(a, 1), b)
    @table(fsz(Unp()))
    def MM(k: Nat) -> Real:
        return E3(fu(Unp(), k), fv(Unp(), k)) if pp(fu(Unp(), k)) == pp(fv(Unp(), k)) else 0
    @table(fsz(Un()))
    def hi(k: Nat) -> Nat:
        return max(fu(Un(), k), fv(Un(), k))
    @table(fsz(Un()))
    def lo(k: Nat) -> Nat:
        return min(fu(Un(), k), fv(Un(), k))
    @table(fsz(Un()))
    def pq(k: Nat) -> Nat:
        return (Upar(hi(k)) + Upar(lo(k))) % 2
    @table(Unp(), Um(), Un())
    def Q1(a: Nat, j: Nat, p: Nat) -> Real:
        s = (pp(a) + Upar(p)) % 2
        u = Upar(p) * Um()
        v = s * Um() + j
        return sum(UC(p, i) * MM(fi(Unp(), a, Upx(v, u + i))) for i in range(Ulen(Upar(p)))) if s <= Upar(p) and j < Ulen(s) else 0
    @table(Unp(), fsz(Un()))
    def H1(a: Nat, k: Nat) -> Real:
        p = hi(k)
        q = lo(k)
        return sum(UC(q, j) * Q1(a, j, p) for j in range(Ulen(Upar(q)))) if pp(a) == pq(k) else 0
    @table(fsz(Un()), Um(), Un())
    def Q2(a: Nat, j: Nat, p: Nat) -> Real:
        s = (pq(a) + Upar(p)) % 2
        u = Upar(p) * Um()
        v = s * Um() + j
        return sum(UC(p, i) * H1(Upx(v, u + i), a) for i in range(Ulen(Upar(p)))) if s <= Upar(p) and j < Ulen(s) else 0
    @table(fsz(Un()), fsz(Un()))
    def H2(a: Nat, k: Nat) -> Real:
        p = hi(k)
        q = lo(k)
        return sum(UC(q, j) * Q2(a, j, p) for j in range(Ulen(Upar(q)))) if pq(a) == pq(k) else 0
    def RR(p: Nat, q: Nat, r: Nat, s: Nat) -> Real:
        return 2 * H2(fi(Un(), p, q), fi(Un(), r, s))
    en = enn()
    def el(d: Nat, e: Nat) -> Real:
        return en * real(cof(d, e, 15, 15)) + sum(Uh(oc9(d, i), oc9(e, i)) * real(cof(d, e, i, i)) for i in range(15)) + sum(0 if j == i or cof(d, e, i, j) == 0 else real(cof(d, e, i, j)) * (RR(oc9(d, i), oc9(e, i), oc9(d, j), oc9(e, j)) - kd(i // 9, j // 9) * RR(oc9(d, i), oc9(e, j), oc9(d, j), oc9(e, i))) for i in range(15) for j in range(15)) / 2
    return sum(dc(d) * el(d, e) * dc(e) for d in range(nD()) for e in range(nD()))
nrm = sum(dc(d) * real(cof(d, e, 15, 15)) * dc(e) for d in range(nD()) for e in range(nD()))
assert 0 < nrm and show(upper() / nrm) < -59.9633
assert -61.6086 <= show(lower())
@table(nE(), nE(), nU())
def U1(a: Nat, b: Nat, j: Nat) -> Real:
    return uu(j) * (pi**3 * p32(uw(LPa(er(a)), LPa(er(b)), j)))

@table(nE(), nE(), nU())
def U2(a: Nat, b: Nat, j: Nat) -> Real:
    return -(ut(j) * LPa(er(a)) * LPa(er(b)) * uw(LPa(er(a)), LPa(er(b)), j))

def ku(a: Nat, b: Nat, d: Real) -> Real:
    return sum(U1(a, b, j) * exp(U2(a, b, j) * d) for j in range(nU()))

def kf(a: Nat, b: Nat, t: Nat) -> Real:
    return 0 if Lq(a) * Lq(b) < tiny else LPc(a) * LPc(b) * ku(ec(a), ec(b), dsq(LPx(a), LPy(a), LPz(a), LPx(b), LPy(b), sgn(t) * LPz(b)))

@table(Lnc())
def pl(a: Nat) -> Nat:
    return 1 if Lmo() <= Lci(a) and Lmo() <= Lcj(a) else 0

@table(Lnp())
def pp(a: Nat) -> Nat:
    return (LpI(a) // Lm() + LpJ(a) // Lm()) % 2

@table(fsz(Lnc()), 2)
def JJ(k: Nat, t: Nat) -> Real:
    return 0 if t == 1 and (pl(fu(Lnc(), k)) == 1 or pl(fv(Lnc(), k)) == 1) else kf(fu(Lnc(), k), fv(Lnc(), k), t)

def EE(s: Nat, a: Nat, b: Nat) -> Real:
    return (1 + sgn(s)) * JJ(fi(Lnc(), a, b), 0) if pl(a) == 1 or pl(b) == 1 else JJ(fi(Lnc(), a, b), 0) + sgn(s) * JJ(fi(Lnc(), a, b), 1)

def E2(s: Nat, a: Nat, b: Nat) -> Real:
    return (1 + sgn(LpJ(b) // Lm())) * EE(s, a, Lpc(b, 0)) if Lpc(b, 0) == Lpc(b, 1) else EE(s, a, Lpc(b, 0)) + sgn(LpJ(b) // Lm()) * EE(s, a, Lpc(b, 1))

def E3(a: Nat, b: Nat) -> Real:
    return (1 + sgn(LpJ(a) // Lm())) * E2(pp(b), Lpc(a, 0), b) if Lpc(a, 0) == Lpc(a, 1) else E2(pp(b), Lpc(a, 0), b) + sgn(LpJ(a) // Lm()) * E2(pp(b), Lpc(a, 1), b)

@table(fsz(Lnp()))
def MM(k: Nat) -> Real:
    return E3(fu(Lnp(), k), fv(Lnp(), k)) if pp(fu(Lnp(), k)) == pp(fv(Lnp(), k)) else 0

@table(fsz(Ln()))
def hi(k: Nat) -> Nat:
    return max(fu(Ln(), k), fv(Ln(), k))

@table(fsz(Ln()))
def lo(k: Nat) -> Nat:
    return min(fu(Ln(), k), fv(Ln(), k))

@table(fsz(Ln()))
def pq(k: Nat) -> Nat:
    return (Lpar(hi(k)) + Lpar(lo(k))) % 2

@table(Lnp(), Lm(), Ln())
def Q1(a: Nat, j: Nat, p: Nat) -> Real:
    s = (pp(a) + Lpar(p)) % 2
    u = Lpar(p) * Lm()
    v = s * Lm() + j
    return sum(LC(p, i) * MM(fi(Lnp(), a, Lpx(v, u + i))) for i in range(Llen(Lpar(p)))) if s <= Lpar(p) and j < Llen(s) else 0

@table(Lnp(), fsz(Ln()))
def H1(a: Nat, k: Nat) -> Real:
    p = hi(k)
    q = lo(k)
    return sum(LC(q, j) * Q1(a, j, p) for j in range(Llen(Lpar(q)))) if pp(a) == pq(k) else 0

@table(fsz(Ln()), Lm(), Ln())
def Q2(a: Nat, j: Nat, p: Nat) -> Real:
    s = (pq(a) + Lpar(p)) % 2
    u = Lpar(p) * Lm()
    v = s * Lm() + j
    return sum(LC(p, i) * H1(Lpx(v, u + i), a) for i in range(Llen(Lpar(p)))) if s <= Lpar(p) and j < Llen(s) else 0

@table(fsz(Ln()), fsz(Ln()))
def H2(a: Nat, k: Nat) -> Real:
    p = hi(k)
    q = lo(k)
    return sum(LC(q, j) * Q2(a, j, p) for j in range(Llen(Lpar(q)))) if pq(a) == pq(k) else 0

def RR(p: Nat, q: Nat, r: Nat, s: Nat) -> Real:
    return 2 * H2(fi(Ln(), p, q), fi(Ln(), r, s))

dim1 = bd(1)
@table(dim1, dim1)
def Ta_1(k: Nat, l: Nat) -> Real:
    p = bp(1, k)
    q = bq(1, k)
    r = bp(1, l)
    t = bq(1, l)
    return Tf(p, q, r, t) + Tf(q, p, t, r)
@table(dim1, dim1)
def Tx_1(k: Nat, l: Nat) -> Real:
    p = bp(1, k)
    q = bq(1, k)
    r = bp(1, l)
    t = bq(1, l)
    return Tf(p, q, t, r) + Tf(q, p, r, t)
def Rb_10(k: Nat, l: Nat) -> Real:
    p = bp(1, k)
    q = bq(1, k)
    r = bp(1, l)
    t = bq(1, l)
    return bs(1, 0, k) * bs(1, 0, l) * (2 * (RR(p, r, q, t) + sgn(0) * RR(p, t, q, r)))

def Tb_10(k: Nat, l: Nat) -> Real:
    return bw(1, k) * bw(1, l) * (Ta_1(k, l) + sgn(0) * Tx_1(k, l)) / (2 * bs(1, 0, k) * bs(1, 0, l))

@table(dim1, dim1)
def A0_10(k: Nat, l: Nat) -> Nat:
    return rnd(Rb_10(k, l) / uR() + mR() * kd(k, l) + 2097152.4999, 22, 0) if l <= k else 0

@table(dim1, dim1)
def B0_10(k: Nat, l: Nat) -> Nat:
    return rnd(Tb_10(k, l) / uT() + mT() * kd(k, l) + 33554432.4999, 26, 0) if l <= k else 0

@table(dim1, dim1)
def An_10(k: Nat, l: Nat) -> Nat:
    return A0_10(max(k, l), min(k, l))

@table(dim1, dim1)
def Bn_10(k: Nat, l: Nat) -> Nat:
    return B0_10(max(k, l), min(k, l))

def Rh_10(k: Nat, l: Nat) -> Real:
    return uR() * (real(An_10(k, l)) - 2097152)

@table(dim1, dim1)
def Pn_10(j: Nat, k: Nat) -> Nat:
    return sum(An_10(j, l) * Bn_10(k, l) for l in range(dim1))

@table(dim1, dim1)
def P1_10(j: Nat, k: Nat) -> Nat:
    return Pn_10(j, k) // 1073741824

@table(dim1, dim1)
def P0_10(j: Nat, k: Nat) -> Nat:
    return Pn_10(j, k) % 1073741824

@table(dim1)
def sP_10(j: Nat) -> Real:
    return sum(real(Pn_10(j, k)) for k in range(dim1))

@table(dim1)
def sA_10(j: Nat) -> Real:
    return sum(real(An_10(j, k)) - 2097152 for k in range(dim1))

@table(1)
def sB_10(j: Nat) -> Real:
    return sum(real(Bn_10(k, l)) for k in range(dim1) for l in range(dim1))

@table(dim1, dim1)
def Wn_10(i: Nat, j: Nat) -> Real:
    return 1073741824 * real(sum(An_10(i, k) * P1_10(j, k) for k in range(dim1))) + real(sum(An_10(i, k) * P0_10(j, k) for k in range(dim1))) - 2097152 * (sP_10(i) + sP_10(j)) + real(2097152)**2 * sB_10(0) - 33554432 * (sA_10(i) * sA_10(j)) if j <= i else 0

assert psd(dim1, lambda k, l: Rh_10(k, l) - Rb_10(k, l) - real(dim1) * 1e-10 * kd(k, l)) and psd(dim1, lambda k, l: uT() * (real(Bn_10(k, l)) - 33554432) - Tb_10(k, l)) and psd(dim1, lambda k, l: Rh_10(k, l) - uR()**2 * uT() * Wn_10(max(k, l), min(k, l)) - 1e-12 * kd(k, l))
# Left out here: 189 repetitive lines, which define Rb_11, Tb_11, A0_11, B0_11, An_11, Bn_11, Rh_11, Pn_11, P1_11, P0_11, sP_11, sA_11 and more.
```

The certificate's arrays, by value or by size: nT = 917; nV = 87; nW = 137; tA: 137; tJ: 137; nG = 870; nY2 = 361; mir: 870; ta0: 917; tx0: 917; ty0: 917; tz0: 917; tw: 917; cv: 137; cw: 137; gx: 870; gy: 870; gz: 870; gc: 870; eta = 0.114; dlt = 0.215; e1 = -0.2706013443717746; Yd: 361 × 870; Ph: 870 × 361; Kz: 361 × 361; Kx: 361 × 1278; F2: 361 × 361; ht: 84 × 84; nN = 9874; kid: 9874; cut: 9874; nS: 9874; cen: 9874 × 3; hw: 9874; nJ = 36; aV0: 36; cC: 36; cC0 = 0.0015249159767640884; epsH = 1e-07; nK = 13; kk: 13; kt0: 13; flo = 0.002; nU = 14; uu: 14; ut: 14; qq: 13 × 6 × 36; nR = [1031168, 1411072]; rg0: 2 × 1380; Lm = 113; Lmo = 39; Ln = 84; Lne = 62; Lnc = 7221; Lnp = 11628; Lci: 7221; Lcj: 7221; Lct: 7221; LpI: 11628; LpJ: 11628; Lpc: 11628 × 2; Lpx: 152 × 152; La0: 113; Lx: 113; Ly: 113; Lz0: 113; Lc: 113; LC: 84 × 113; emb: 113 × 2; er: 325; ec: 7221; nE = 325; Um = 89; Umo = 27; Un = 39; Une = 31; Unc = 4383; Unp = 6786; Uci: 4383; Ucj: 4383; ….

The calls to `show` printed:

```text
[-59.96334303627308171919347 +/- 4.97e-24]
[-61.60550508643312713874683 +/- 2.40e-24]
```

## Proof

Comments that start with `-->` or `/->` are Lean's own output: what is new in the first goal and its hypotheses before the next tactic, apart from very long entries. In them, … is a subterm that hasn't changed since that goal or hypothesis was last shown.

```lean
-- Left out here: 1250 repetitive declarations (Config, unit, unitOf, …, Facts).
section
theorem Num.Facts.okC (h : Num.Facts) : type_of% h.1 := h.1
theorem Num.Facts.okU (h : Num.Facts) : type_of% h.2.1 := h.2.1
theorem Num.Facts.okV (h : Num.Facts) : type_of% h.2.2.1 := h.2.2.1
theorem Num.Facts.okB (h : Num.Facts) : type_of% h.2.2.2.1 := h.2.2.2.1
theorem Num.Facts.okLE (h : Num.Facts) : type_of% h.2.2.2.2.1 := h.2.2.2.2.1
theorem Num.Facts.okS (h : Num.Facts) : type_of% h.2.2.2.2.2.1 := h.2.2.2.2.2.1
theorem Num.Facts.okM (h : Num.Facts) : type_of% h.2.2.2.2.2.2.1 := h.2.2.2.2.2.2.1
theorem Num.Facts.okA (h : Num.Facts) : type_of% h.2.2.2.2.2.2.2.1 := h.2.2.2.2.2.2.2.1

-- Left out here: 13 repetitive declarations (okH, okZ, okP, …, nsq).
noncomputable section
namespace Z
open QM Numerics Finset Real
structure Gs where
  (a x y z c : ℝ)
  pos : 0 < a
def Gs.P (g : Gs) : Space := !₂[g.x,g.y,g.z]
def Gs.f (g : Gs) (r : Space) : ℝ := g.c * exp (-g.a * ‖r - g.P‖^2)
def Gs.mul (g h : Gs) : Gs := ⟨g.a+h.a, ctr g.a g.x h.a h.x, ctr g.a g.y h.a h.y, ctr g.a g.z h.a h.z, mco g.a g.x g.y g.z g.c h.a h.x h.y h.z h.c, add_pos g.pos h.pos⟩
def ap (F : ℝ→ℝ→ℝ→ℝ→ℝ→ℝ→ℝ→ℝ→ℝ→ℝ→ℝ) (g h : Gs) := F g.a g.x g.y g.z g.c h.a h.x h.y h.z h.c
@[fun_prop] lemma Gs.trial (g : Gs) : Trial g.f := by
  have := g.pos; unfold Gs.f; /-> this : 0 < g.a  ⊢ Trial fun r => g.c * rexp (-g.a * ‖r - g.P‖ ^ 2) -/ fun_prop (disch := positivity)
@[fun_prop] lemma Gs.rapid (g : Gs) : Rapid g.f := g.trial.rapid
@[fun_prop] lemma Gs.slow (g : Gs) : Slow g.f := g.trial.slow
lemma Gs.eq (g : Gs) (r) : g.f r = g.c * exp (-g.a*((r 0-g.x)^2+(r 1-g.y)^2+(r 2-g.z)^2)) := by
  simp [Gs.f, nsq, Gs.P]
@[fun_prop] lemma Gs.diff (g : Gs) : Differentiable ℝ g.f := by
  rw [funext g.eq]; /-> ⊢ Differentiable ℝ fun x => g.c * rexp (-g.a * ((x.ofLp 0 - g.x) ^ 2 + (x.ofLp 1 - g.y) ^ 2 + (x.ofLp 2 - g.z) ^ 2)) -/ fun_prop
lemma Gs.mul_f (g h : Gs) (r) : (g.mul h).f r = g.f r * h.f r := by
  have := add_pos g.pos h.pos
  --> this : 0 < g.a + h.a
  simp only [Gs.eq, Gs.mul, mco, ctr, dsq]
  rw [mul_mul_mul_comm g.c (exp _), mul_assoc (g.c*h.c), ← exp_add, ← exp_add]
  congr 2; field_simp; /-> ⊢ -(g.a * h.a * ((g.x - h.x) ^ 2 + (g.y - h.y) ^ 2 + (g.z - h.z) ^ 2)) + -(((g.a + h.a) * r.ofLp 0 - (g.a * g.x + h.a * h.x)) ^ 2 + ((g.a + h.a) * r.ofLp 1 - (g.a * g.y + h.a * h.y)) ^ 2 + ((g.a + h.a) * r.ofLp 2 - (g.a * g.z + h.a * h.z)) ^ 2) = (g.a + h.a) * (-(g.a * ((r.ofLp 0 - g.x) ^ 2 + (r.ofLp 1 - g.y) ^ 2 + (r.ofLp 2 - g.z) ^ 2)) + -(h.a * ((r.ofLp 0 - h.x) ^ 2 + (r.ofLp 1 - h.y) ^ 2 + (r.ofLp 2 - h.z) ^ 2))) -/ ring
lemma sep3 (f : Fin 3 → ℝ → ℝ) : ∫ r : Space, ∏ k, f k (r k) = ∏ k, ∫ t, f k t := by
  rw [← integral_fintype_prod_volume_eq_prod, ← (PiLp.volume_preserving_toLp (Fin 3)).integral_comp (MeasurableEquiv.toLp 2 _).measurableEmbedding]
lemma mom1 {p : ℝ} (hp : 0 < p) (a b c d u v : ℝ) : ∫ t, (a*(t+u)^2+b)*(c*(t+v)^2+d)*exp (-p*t^2) =
    ((a*(u^2+1/(2*p))+b)*(c*(v^2+1/(2*p))+d)+a*c*(1/(2*p^2)+2*u*v/p)) * √(π/p) := by
  set K := (a*(u^2+1/(2*p))+b)*(c*(v^2+1/(2*p))+d)+a*c*(1/(2*p^2)+2*u*v/p)
  --> ⊢ ∫ (t : ℝ), (a * (t + u) ^ 2 + b) * (c * (t + v) ^ 2 + d) * rexp (-p * t ^ 2) = K * √(π / p)
  have h0 : Trial fun t : ℝ => exp (-p*‖t‖^2) := by fun_prop (disch := positivity)
  simp only [norm_eq_abs, sq_abs] at h0
  --> h0 : Trial fun t => rexp (-p * t ^ 2)
  have I (q : ℝ → ℝ) (hq : Slow q) := (h0.rapid.slow_mul hq).integrable
  --> I : ∀ (q : ℝ → ℝ), Slow q → Integrable (fun x => q x * rexp (-p * x ^ 2)) volume
  let c3 := a*c/(2*p); let c2 := a*c*(u+v)/p
  let c1 := (a*(c*v^2+d)+c*(a*u^2+b)+4*a*c*u*v+3*c3)/(2*p)
  let c0 := (a*u*(c*v^2+d)+c*v*(a*u^2+b)+c2)/p
  have i1 := I (fun t => (a*(t+u)^2+b)*(c*(t+v)^2+d)) (by fun_prop)
  --> i1 : Integrable (fun x => (a * (x + u) ^ 2 + b) * (c * (x + v) ^ 2 + d) * rexp (-p * x ^ 2)) volume
  have i2 := I (fun t => K) (by fun_prop)
  --> i2 : Integrable (fun x => K * rexp (-p * x ^ 2)) volume
  rw [← integral_gaussian, ← integral_const_mul, eq_comm, ← sub_eq_zero, ← integral_sub i2 i1]
  --> ⊢ ∫ (a_1 : ℝ), K * rexp (-p * a_1 ^ 2) - (a * (a_1 + u) ^ 2 + b) * (c * (a_1 + v) ^ 2 + d) * rexp (-p * a_1 ^ 2) = 0
  refine integral_eq_zero_of_hasDerivAt_of_integrable (fun t => ?_) (i2.sub i1) (I (fun t => c3*t^3+c2*t^2+c1*t^1+c0) (by fun_prop))
  --> t : ℝ
  --> ⊢ HasDerivAt (fun x => (c3 * x ^ 3 + c2 * x ^ 2 + c1 * x ^ 1 + c0) * rexp (-p * x ^ 2)) (K * rexp (-p * t ^ 2) - (a * (t + u) ^ 2 + b) * (c * (t + v) ^ 2 + d) * rexp (-p * t ^ 2)) t
  have D (c : ℝ) (n : ℕ) := (hasDerivAt_pow n t).const_mul c
  --> D : ∀ (c : ℝ) (n : ℕ), HasDerivAt (fun y => c * y ^ n) (c * (↑n * t ^ (n - 1))) t
  refine (((((D c3 3).fun_add (D c2 2)).fun_add (D c1 1)).add_const c0).fun_mul (D (-p) 2).exp).congr_deriv ?_
  --> ⊢ (c3 * (↑3 * t ^ (3 - 1)) + c2 * (↑2 * t ^ (2 - 1)) + c1 * (↑1 * t ^ (1 - 1))) * rexp (-p * t ^ 2) + (c3 * t ^ 3 + c2 * t ^ 2 + c1 * t ^ 1 + c0) * (rexp (-p * t ^ 2) * (-p * (↑2 * t ^ (2 - 1)))) = K * rexp (-p * t ^ 2) - …
  simp only [c0,c1,c2,c3,K]; norm_num; field_simp; ring
lemma Gs.sep (g : Gs) (q : Fin 3 → ℝ → ℝ) : ∫ r : Space, (∏ k, q k (r k)) * g.f r = g.c * ∏ k, ∫ t, q k (t+g.P k) * exp (-g.a*t^2) := by
  have this (k) := integral_sub_right_eq_self (μ := volume) (fun t => q k (t+g.P k) * exp (-g.a*t^2)) (g.P k)
  --> this : ∀ (k : Fin 3), ∫ (x : ℝ), q k (x - g.P.ofLp k + g.P.ofLp k) * rexp (-g.a * (x - g.P.ofLp k) ^ 2) = ∫ (x : ℝ), q k (x + g.P.ofLp k) * rexp (-g.a * x ^ 2)
  simp only [← this]
  --> ⊢ ∫ (r : Space), (∏ x, q x (r.ofLp x)) * g.f r = g.c * ∏ x, ∫ (x_1 : ℝ), q x (x_1 - g.P.ofLp x + g.P.ofLp x) * rexp (-g.a * (x_1 - g.P.ofLp x) ^ 2)
  rw [← sep3, ← integral_const_mul]; congr 1; ext r
  --> r : Space
  --> ⊢ (∏ x, q x (r.ofLp x)) * g.f r = g.c * ∏ k, q k (r.ofLp k - g.P.ofLp k + g.P.ofLp k) * rexp (-g.a * (r.ofLp k - g.P.ofLp k) ^ 2)
  simp only [Gs.f, nsq, mul_add, exp_add, Fin.prod_univ_three, sub_add_cancel, PiLp.sub_apply]; /-> ⊢ q 0 (r.ofLp 0) * q 1 (r.ofLp 1) * q 2 (r.ofLp 2) * (g.c * (rexp (-g.a * (r.ofLp 0 - g.P.ofLp 0) ^ 2) * rexp (-g.a * (r.ofLp 1 - g.P.ofLp 1) ^ 2) * rexp (-g.a * (r.ofLp 2 - g.P.ofLp 2) ^ 2))) = g.c * (q 0 (r.ofLp 0) * rexp (-g.a * (r.ofLp 0 - g.P.ofLp 0) ^ 2) * (q 1 (r.ofLp 1) * rexp (-g.a * (r.ofLp 1 - g.P.ofLp 1) ^ 2)) * (q 2 (r.ofLp 2) * rexp (-g.a * (r.ofLp 2 - g.P.ofLp 2) ^ 2))) -/ ring
lemma p32e {x : ℝ} (h : 0 < x) : p32 (π/x) = √(π/x)^3 := by rw [p32, pow_succ, sq_sqrt (by positivity)]
lemma Gs.int (g : Gs) : ∫ r, g.f r = g.c * p32 (π/g.a) := by
  have := g.sep fun _ _ => 1
  --> this : ∫ (r : Space), (∏ k, 1) * g.f r = g.c * ∏ k, ∫ (t : ℝ), 1 * rexp (-g.a * t ^ 2)
  simpa only [prod_const, one_pow, one_mul, integral_gaussian, p32e g.pos, card_univ, Fintype.card_fin] using this
notation "Fn" => Space → ℝ
def ip (f g : Fn) := ∫ r, f r * g r
lemma ip_comm (f g) : ip f g = ip g f := by simp [ip, mul_comm]
lemma Gs.ov (g h : Gs) : ip g.f h.f = ap ovl g h := by
  simp only [ip, ← Gs.mul_f, Gs.int]; /-> ⊢ (g.mul h).c * p32 (π / (g.mul h).a) = ap ovl g h -/ rfl
lemma Gs.pd1 (g : Gs) (k) : pd (unit k) g.f = fun r => (-2*g.a*(r k-g.P k)) * g.f r := by
  ext r
  --> r : Space  ⊢ pd (unit k) g.f r = -2 * g.a * (r.ofLp k - g.P.ofLp k) * g.f r
  have : Differentiable ℝ fun r : Space => ‖r-g.P‖^2 := (differentiable_id.sub_const _).norm_sq ℝ
  unfold Gs.f
  --> ⊢ pd (unit k) (fun r => g.c * rexp (-g.a * ‖r - g.P‖ ^ 2)) r = -2 * g.a * (r.ofLp k - g.P.ofLp k) * (g.c * rexp (-g.a * ‖r - g.P‖ ^ 2))
  rw [pd_const_mul, pd_exp ((this r).const_mul _), pd_const_mul, pd_norm_sq]; /-> ⊢ g.c * (rexp (-g.a * ‖r - g.P‖ ^ 2) * (-g.a * (2 * (r.ofLp k - g.P.ofLp k)))) = … -/ ring
lemma Gs.pd2 (g : Gs) (k r) : pd (unit k) (pd (unit k) g.f) r = (4*g.a^2*(r k-g.P k)^2-2*g.a) * g.f r := by
  rw [g.pd1, pd_mul (by fun_prop) (g.diff r), pd_const_mul, pd_sub (by fun_prop) (by fun_prop), pd_coord, pd_const, g.pd1]; simp; /-> ⊢ -(2 * g.a * g.f r) + 2 * g.a * (r.ofLp k - g.P.ofLp k) * (2 * g.a * (r.ofLp k - g.P.ofLp k) * g.f r) = … -/ ring
structure Nice (f : Fn) : Prop where
  t : Trial f
  d : Differentiable ℝ f
  t1 : ∀ k, Trial (pd (unit k) f)
  d1 : ∀ k, Differentiable ℝ (pd (unit k) f)
lemma Gs.nice (g : Gs) : Nice g.f := ⟨g.trial, g.diff, fun k => by rw [g.pd1]; fun_prop, fun k => by rw [g.pd1]; /-> ⊢ Differentiable ℝ fun r => -2 * g.a * (r.ofLp k - g.P.ofLp k) * g.f r -/ fun_prop⟩
lemma Nice.l {f} (h : Nice f) : Rapid (lap f) := Rapid.sum _ fun k _ => Rapid.pd (h.t1 k) _
lemma Gs.two (g h : Gs) (a b c d : Fin 3 → ℝ) : ∫ r : Space, (∏ k, (a k*(r k-g.P k)^2+b k)*(c k*(r k-h.P k)^2+d k))*(g.mul h).f r =
    ap ovl g h * ∏ k, (let p := g.a+h.a; let u := (g.mul h).P k-g.P k; let v := (g.mul h).P k-h.P k
      (a k*(u^2+1/(2*p))+b k)*(c k*(v^2+1/(2*p))+d k)+a k*c k*(1/(2*p^2)+2*u*v/p)) := by
  rw [Gs.sep _ fun k t => (a k*(t-g.P k)^2+b k)*(c k*(t-h.P k)^2+d k)]
  --> ⊢ (g.mul h).c * ∏ k, ∫ (t : ℝ), (a k * (t + (g.mul h).P.ofLp k - g.P.ofLp k) ^ 2 + b k) * (c k * (t + (g.mul h).P.ofLp k - h.P.ofLp k) ^ 2 + d k) * rexp (-(g.mul h).a * t ^ 2) = …
  simp only [add_sub_assoc, mom1 (g.mul h).pos]
  rw [prod_mul_distrib, prod_const, card_univ, Fintype.card_fin, ← p32e (g.mul h).pos, mul_comm _ (p32 _), ← mul_assoc]; rfl
lemma Gs.ov1 (g h : Gs) : ip (lap g.f) h.f = ap ovl1 g h := by
  have hp := add_pos g.pos h.pos
  --> hp : 0 < g.a + h.a
  have A (k : Fin 3) := g.two h (fun i => if i=k then 4*g.a^2 else 0) (fun i => if i=k then -2*g.a else 1) 0 1
  have B (k) := Eq.trans (a := ∫ r, pd (unit k) (pd (unit k) g.f) r * h.f r) (by
    --> k : Fin 3
    --> ⊢ ∫ (r : Space), pd (unit k) (pd (unit k) g.f) r * h.f r = ∫ (r : Space), (∏ k_1, ((if k_1 = k then 4 * g.a ^ 2 else 0) * (r.ofLp k_1 - g.P.ofLp k_1) ^ 2 + if k_1 = k then -2 * g.a else 1) * (0 k_1 * (r.ofLp k_1 - h.P.ofLp k_1) ^ 2 + 1 k_1)) * (g.mul h).f r
    congr 1; ext r; rw [g.pd2, Gs.mul_f, Fin.prod_univ_three]; fin_cases k <;> simp [-mul_eq_mul_right_iff] <;> ring) (A k)
  simp only [ip, lap, sum_mul]
  --> ⊢ ∫ (r : Space), ∑ i, pd (unit i) (pd (unit i) g.f) r * h.f r = ap ovl1 g h
  rw [integral_finset_sum _ fun k _ => ((Rapid.pd (g.nice.t1 k) _).mul_slow h.slow).integrable]
  --> ⊢ ∑ i, ∫ (a : Space), pd (unit i) (pd (unit i) g.f) a * h.f a = ap ovl1 g h
  simp only [B]
  simp [Fin.sum_univ_three, Fin.prod_univ_three, ap, ovl1, Gs.P, Gs.mul, ctr, dsq]; field_simp; ring
lemma Gs.ov2 (g h : Gs) : ip (lap g.f) (lap h.f) = ap ovl2 g h := by
  have hp := add_pos g.pos h.pos
  --> hp : 0 < g.a + h.a
  have A (k l : Fin 3) := g.two h (fun i => if i=k then 4*g.a^2 else 0) (fun i => if i=k then -2*g.a else 1) (fun i => if i=l then 4*h.a^2 else 0) (fun i => if i=l then -2*h.a else 1)
  have B (k l) := Eq.trans (a := ∫ r, pd (unit k) (pd (unit k) g.f) r * pd (unit l) (pd (unit l) h.f) r) (by
    --> k l : Fin 3
    --> ⊢ ∫ (r : Space), pd (unit k) (pd (unit k) g.f) r * pd (unit l) (pd (unit l) h.f) r = ∫ (r : Space), (∏ k_1, ((if k_1 = k then 4 * g.a ^ 2 else 0) * (r.ofLp k_1 - g.P.ofLp k_1) ^ 2 + if k_1 = k then -2 * g.a else 1) * ((if k_1 = l then 4 * h.a ^ 2 else 0) * (r.ofLp k_1 - h.P.ofLp k_1) ^ 2 + if k_1 = l then -2 * h.a else 1)) * (g.mul h).f r
    congr 1; ext r; rw [g.pd2, h.pd2, Gs.mul_f, Fin.prod_univ_three]; fin_cases k <;> fin_cases l <;> simp <;> ring) (A k l)
  have := integral_sum_mul_sum (μ := volume) univ univ (fun _ => 1) (fun _ => 1) fun k _ l _ => ((Rapid.pd (g.nice.t1 k) (unit k)).mul_slow (Rapid.pd (h.nice.t1 l) (unit l)).slow).integrable
  --> this : ∫ (x : Space), (∑ i, 1 * pd (unit i) (pd (unit i) g.f) x) * ∑ j, 1 * pd (unit j) (pd (unit j) h.f) x = ∑ i, ∑ j, (1 * ∫ (x : Space), pd (unit i) (pd (unit i) g.f) x * pd (unit j) (pd (unit j) h.f) x) * 1
  simp only [one_mul, mul_one, B] at this
  refine this.trans ?_
  simp only [Fin.sum_univ_three, Fin.prod_univ_three]
  simp [ap, ovl2, Gs.P, Gs.mul, ctr, dsq]; field_simp; ring
lemma bo_eq (s) : bo s = ∫ t in (0:ℝ)..1, exp (-s*t^2) := by
  unfold bo; split_ifs with h
  · simp [boys]
  have hs : 0 < s := by linarith
  have := intervalIntegral.integral_comp_mul_left (a := 0) (b := 1) (fun t => exp (-t^2)) (sqrt_pos.2 hs).ne'
  simp [mul_pow, sq_sqrt hs.le] at this
  simp only [neg_mul, this, Numerics.erf]; field_simp
lemma hC0 (p X) : hermiteCoulomb 0 p 0 X = bo (p*‖X‖^2) := by
  rw [bo_eq, hermiteCoulomb]; congr 1; ext t; simp [hermiteGauss_zero]; /-> t : ℝ  ⊢ p * t ^ 2 * ‖X‖ ^ 2 = p * ‖X‖ ^ 2 * t ^ 2 -/ ring
lemma Gs.herm (g : Gs) (r) : g.f r = g.c * hermiteGauss g.a 0 (g.P-r) := by
  simp [hermiteGauss_zero, Gs.f, norm_sub_rev]
def itr (K : ℝ → ℝ) (f g : Fn) := ∫ x, ∫ y, f x * g y * K ‖x-y‖
abbrev Co := itr fun r => r⁻¹
lemma Gs.co (g h : Gs) : Co g.f h.f = ap cou g h := by
  have this (x y) : g.f x*h.f y*‖x-y‖⁻¹ = g.c*h.c*(hermiteGauss g.a 0 (g.P-x)*hermiteGauss h.a 0 (h.P-y)/‖x-y‖) := by
    simp only [Gs.herm]; /-> ⊢ g.c * hermiteGauss g.a 0 (g.P - x) * (h.c * hermiteGauss h.a 0 (h.P - y)) * ‖x - y‖⁻¹ = … -/ ring
  simp only [Co, itr, this, integral_const_mul, hermiteGauss_repulsion g.pos h.pos]
  --> ⊢ g.c * h.c * (2 * π ^ 2 * √(π / (g.a + h.a)) / (g.a * h.a) * ((-1) ^ (0 0 + 0 1 + 0 2) * hermiteCoulomb 0 (g.a * h.a / (g.a + h.a)) (0 + 0) (g.P - h.P))) = ap cou g h
  simp [hC0, ap, cou, nsq, dsq, Gs.P]
lemma Gs.nuc (g : Gs) (x y z : ℝ) : ∫ r, 1/‖r - !₂[x,y,z]‖ * g.f r = g.c*(2*π/g.a*bo (g.a*dsq g.x g.y g.z x y z)) := by
  simp only [Gs.herm, mul_left_comm _ g.c, integral_const_mul, hermiteGauss_coulomb g.pos]
  --> ⊢ g.c * (2 * π / g.a * hermiteCoulomb 0 g.a 0 (g.P - !₂[x, y, z])) = …
  simp [hC0, nsq, dsq, Gs.P]
def lc (n : ℕ) (c : ℕ → ℝ) (f : ℕ → Fn) (r : Space) : ℝ := ∑ i ∈ range n, c i * f i r
lemma rlc {n c} {f : ℕ → Fn} (h : ∀ i, Rapid (f i)) : Rapid (lc n c f) := Rapid.sum _ fun i _ => (h i).const_mul _
lemma tlc {n c} {f : ℕ → Fn} (h : ∀ i, Trial (f i)) : Trial (lc n c f) := Trial.sum _ fun i _ => (h i).const_mul _
structure Bil (B : Fn → Fn → ℝ) : Prop where
  symm : ∀ {f g}, Rapid f → Rapid g → B f g = B g f
  l : ∀ {n c f g}, (∀ i, Rapid (f i)) → Rapid g → B (lc n c f) g = ∑ i ∈ range n, c i * B (f i) g
lemma Bil.r {B} (h : Bil B) {n c f g} (hf : ∀ i, Rapid (f i)) (hg : Rapid g) : B g (lc n c f) = ∑ i ∈ range n, c i * B g (f i) := by
  rw [h.symm hg (rlc hf), h.l hf hg]; simp only [h.symm (hf _) hg]
lemma bil_w {v : Fn} (hv : Weight v) : Bil fun f g => ∫ r, v r*(f r*g r) := by
  refine ⟨fun _ _ => by simp only [mul_comm], fun {n c f g} hf hg => ?_⟩
  --> n : ℕ;  c : ℕ → ℝ;  f : ℕ → Space → ℝ;  g : Space → ℝ;  hf : ∀ (i : ℕ), Rapid (f i);  hg : Rapid g
  --> ⊢ ∫ (r : Space), v r * (lc n c f r * g r) = ∑ i ∈ range n, c i * ∫ (r : Space), v r * (f i r * g r)
  simp only [← integral_const_mul]
  --> ⊢ ∫ (r : Space), v r * (lc n c f r * g r) = ∑ x ∈ range n, ∫ (a : Space), c x * (v a * (f x a * g a))
  rw [← integral_finset_sum _ fun i _ => by have := hf i; /-> i : ℕ;  x✝ : i ∈ range n;  this : Rapid (f i)  ⊢ Integrable (fun a => c i * (v a * (f i a * g a))) volume -/ fun_prop]
  --> ⊢ ∫ (r : Space), v r * (lc n c f r * g r) = ∫ (a : Space), ∑ i ∈ range n, c i * (v a * (f i a * g a))
  simp only [lc, sum_mul, mul_sum]; congr! 3; /-> x✝¹ : Space;  a✝ : x✝ ∈ range n  ⊢ v x✝¹ * (c x✝ * f x✝ x✝¹ * g x✝¹) = c x✝ * (v x✝¹ * (f x✝ x✝¹ * g x✝¹)) -/ ring
lemma bil_ip : Bil ip := by
  have := bil_w (Weight.const 1); simp only [one_mul] at this; exact this
lemma Bil.q {B} (h : Bil B) {n m c d f g} (hf : ∀ i, Rapid (f i)) (hg : ∀ i, Rapid (g i)) : B (lc n c f) (lc m d g) = ∑ i ∈ range n, ∑ j ∈ range m, c i * B (f i) (g j) * d j := by
  simp only [h.l hf (rlc hg), h.r hg (hf _), mul_sum]; congr! 2; /-> a✝¹ : x✝¹ ∈ range n;  a✝ : x✝ ∈ range m  ⊢ c x✝¹ * (d x✝ * B (f x✝¹) (g x✝)) = c x✝¹ * B (f x✝¹) (g x✝) * d x✝ -/ ring
lemma itr_int {K f g : Fn} (hK : Weight K) (hf : Rapid f) (hg : Rapid g) : Integrable (fun p : Space × Space => f p.1*g p.2*K (p.1-p.2)) := by
  have h1 : Weight fun x : Config 2 => K (x 0-x 1) := hK.comp (by fun_prop (disch := decide))
  have h2 := hf.pair hg
  rw [← (volume_preserving_finTwoArrow Space).integrable_comp_emb (MeasurableEquiv.measurableEmbedding _)]
  exact (h1.rapid_mul h2).integrable
lemma bil_itr {K : ℝ → ℝ} (hK : Weight fun r : Space => K ‖r‖) : Bil (itr K) := by
  refine ⟨fun hf hg => ?_, fun {n c f g} hf hg => ?_⟩
  --> f✝ g✝ : Space → ℝ;  hf : Rapid f✝;  hg : Rapid g✝  ⊢ itr K f✝ g✝ = itr K g✝ f✝
  · unfold itr; rw [integral_integral_swap (itr_int hK hf hg)]; congr! 4; rw [norm_sub_rev]; /-> x✝¹ x✝ : Space  ⊢ f✝ x✝ * g✝ x✝¹ * K ‖x✝¹ - x✝‖ = g✝ x✝¹ * f✝ x✝ * K ‖x✝¹ - x✝‖ -/ ring
  --> n : ℕ;  c : ℕ → ℝ;  f : ℕ → Space → ℝ;  g : Space → ℝ;  hf : ∀ (i : ℕ), Rapid (f i);  hg : Rapid g
  --> ⊢ itr K (lc n c f) g = ∑ i ∈ range n, c i * itr K (f i) g
  · simpa [itr, lc] using interaction_sum_sum (σ := fun _ => g) hK (range n) (range 1) c (fun _ => 1) (fun i _ => hf i) (fun _ _ => hg)
lemma bil_co : Bil Co := bil_itr (by fun_prop)
lemma Nice.parts {f g} (h : Nice f) (hg : Trial g) : ip (lap f) g = -∑ k, ip (pd (unit k) f) (pd (unit k) g) := by
  simp only [ip, lap, sum_mul, by_parts (h.t1 _).tempered hg, sum_neg_distrib, neg_neg]
  --> ⊢ ∫ (r : Space), ∑ i, pd (unit i) (pd (unit i) f) r * g r = ∑ x, ∫ (x_1 : Space), pd (unit x) (pd (unit x) f) x_1 * g x_1
  exact integral_finset_sum _ fun k _ => ((Rapid.pd (h.t1 k) _).mul_slow hg.slow).integrable
lemma Nice.sym {f g} (h : Nice f) (hg : Nice g) : ip (lap f) g = ip (lap g) f := by
  rw [h.parts hg.t, hg.parts h.t]; /-> ⊢ -∑ k, ip (pd (unit k) f) (pd (unit k) g) = -∑ k, ip (pd (unit k) g) (pd (unit k) f) -/ simp only [ip_comm]
lemma Nice.kin {f} (h : Nice f) : ∫ r, gradSq f r = -ip (lap f) f := by
  rw [h.parts h.t, neg_neg]; simp only [gradSq, sq]
  --> ⊢ ∫ (r : Space), ∑ x, pd (unit x) f r * pd (unit x) f r = ∑ k, ip (pd (unit k) f) (pd (unit k) f)
  exact integral_finset_sum _ fun k _ => ((h.t1 k).rapid.mul_slow (h.t1 k).slow).integrable
lemma pd_lc {n c f v} (h : ∀ i, Differentiable ℝ (f i)) : pd v (lc n c f) = lc n c fun i => pd v (f i) := by
  ext r; unfold lc; rw [pd_sum _ fun i _ => (h i r).const_mul _]; /-> r : Space  ⊢ ∑ i ∈ range n, pd v (fun y => c i * f i y) r = ∑ i ∈ range n, c i * (fun i => pd v (f i)) i r -/ simp only [pd_const_mul]
lemma nlc {n c f} (h : ∀ i, Nice (f i)) : Nice (lc n c f) := by
  have D {f} (h : ∀ i, Differentiable ℝ (f i)) : Differentiable ℝ (lc n c f) := Differentiable.fun_sum fun i _ => (h i).const_mul _
  refine ⟨tlc fun i => (h i).t, D fun i => (h i).d, fun k => ?_, fun k => ?_⟩ <;> rw [pd_lc fun i => (h i).d]
  --> k : Fin 3  ⊢ Trial (lc n c fun i => pd (unit k) (f i))
  exacts [tlc fun i => (h i).t1 k, D fun i => (h i).d1 k]
lemma lap_lc {n c f} (h : ∀ i, Nice (f i)) : lap (lc n c f) = lc n c fun i => lap (f i) := by
  ext r; simp only [lap, pd_lc fun i => (h i).d, pd_lc fun i => (h i).d1 _, lc, mul_sum]; /-> r : Space  ⊢ ∑ x, ∑ x_1 ∈ range n, c x_1 * pd (unit x) (pd (unit x) (f x_1)) r = ∑ i ∈ range n, ∑ i_1, c i * pd (unit i_1) (pd (unit i_1) (f i)) r -/ exact sum_comm
lemma kd_sum {n i} (h : i < n) (f : ℕ → ℝ) : ∑ j ∈ range n, kd i j * f j = f i := by simp [kd, h]
lemma kd_comm (i j) : kd i j = kd j i := by simp [kd, eq_comm]
lemma mxp (x : ℝ) : 0 < max x 0.000000001 := lt_max_of_lt_right (by norm_num)
lemma sc {n} {f g : ℕ → ℝ} (h : ∀ i < n, f i = g i) : ∑ i ∈ range n, f i = ∑ i ∈ range n, g i := sum_congr rfl fun i hi => h i (mem_range.1 hi)
lemma sl {n} {f g : ℕ → ℝ} (h : ∀ i < n, f i ≤ g i) : ∑ i ∈ range n, f i ≤ ∑ i ∈ range n, g i := sum_le_sum fun i hi => h i (mem_range.1 hi)
lemma quad_kd (n x) : quad n kd x = ∑ i ∈ range n, x i^2 := sc fun i hi => by simp [kd, hi, sq]
lemma quad_near {n A B} {e : ℝ} (h : ∀ i < n, ∀ j < n, |A i j - B i j| ≤ e) (x) : quad n A x ≤ quad n B x + n*e*quad n kd x := by
  rw [← sub_le_iff_le_add', ← quad_sub, quad_kd, mul_sum]
  --> ⊢ quad n (fun i j => A i j - B i j) x ≤ ∑ i ∈ range n, ↑n * e * x i ^ 2
  refine (le_abs_self _).trans ((abs_quad_le x).trans (sl fun i hi => mul_le_mul_of_nonneg_right ?_ (sq_nonneg _)))
  --> i : ℕ;  hi : i < n  ⊢ ∑ j ∈ range n, (|A i j - B i j| + |A j i - B j i|) / 2 ≤ ↑n * e
  refine (sl (g := fun _ => e) fun j hj => by linarith [h i hi j hj, h j hj i hi]).trans (by simp)
def mz (r : Space) : Space := !₂[r 0, r 1, -r 2]
lemma mz_int (f : Fn) : ∫ r, f (mz r) = ∫ r, f r := by
  let e : Space ≃ₗᵢ[ℝ] Space := LinearIsometryEquiv.piLpCongrRight 2 fun k => if k = 2 then .neg ℝ else .refl ℝ ℝ
  rw [← e.measurePreserving.integral_comp e.toHomeomorph.measurableEmbedding f]
  congr! 3 with r; ext k; fin_cases k <;> simp [mz, e]
def Gs.m (g : Gs) (t : ℕ) : Gs := {g with z := sgn t * g.z}
@[simp] lemma sgn0 : sgn 0 = 1 := by simp [sgn]
@[simp] lemma sgn1 : sgn 1 = -1 := by simp [sgn]
@[simp] lemma Gs.m0 (g : Gs) : g.m 0 = g := by simp [Gs.m]
lemma Gs.m1 (g : Gs) (r) : (g.m 1).f r = g.f (mz r) := by
  simp only [Gs.eq, Gs.m]; congr 3; simp [mz]; /-> ⊢ (r.ofLp 2 + g.z) ^ 2 = (-r.ofLp 2 - g.z) ^ 2 -/ ring
@[simp] lemma mz_mz (r) : mz (mz r) = r := by ext k; fin_cases k <;> simp [mz]
end Z
end
end

-- Module Po
section
noncomputable section
namespace Z
open QM Numerics Finset Real
open Filter Topology in
lemma poisson {w} (h : Nice w) (z : Space) : ∫ r, lap w r / ‖z-r‖ = -4*π*w z := by
  have hl := h.l; have ht := h.t
  --> hl : Rapid (lap w);  ht : Trial w
  have F (T : ℝ) (hT : 0 < T) (f B : Fn) (K : ℝ → Space → ℝ) (hf : Rapid f) (hB : Slow B) (hK : Continuous fun p : ℝ × Space => K p.1 p.2)
      (hb : ∀ t ∈ Set.Ioc 0 T, ∀ r, |K t r| ≤ B r) : ∫ t in (0:ℝ)..T, ∫ r, f r*K t r = ∫ r, f r*∫ t in (0:ℝ)..T, K t r := by
    simp only [intervalIntegral.integral_of_le hT.le, ← integral_const_mul]
    --> ⊢ ∫ (t : ℝ) in Set.Ioc 0 T, ∫ (r : Space), f r * K t r ∂volume = ∫ (r : Space), ∫ (a : ℝ) in Set.Ioc 0 T, f r * K a r ∂volume
    refine integral_integral_swap (((hf.abs.mul_slow hB).integrable.comp_snd _).mono' ((hf.measurable.comp measurable_snd).mul hK.measurable).aestronglyMeasurable ?_)
    --> ⊢ ∀ᵐ (a : ℝ × Space) ∂(volume.restrict (Set.Ioc 0 T)).prod volume, ‖Function.uncurry (fun t r => f r * K t r) a‖ ≤ |f a.2| * B a.2
    filter_upwards [Measure.quasiMeasurePreserving_fst.ae (ae_restrict_mem (μ := volume) (measurableSet_Ioc (a := 0) (b := T)))] with p hp
    --> p : ℝ × Space;  hp : p.1 ∈ Set.Ioc 0 T
    --> ⊢ ‖Function.uncurry (fun t r => f r * K t r) p‖ ≤ |f p.2| * B p.2
    simp only [Function.uncurry, norm_mul, norm_eq_abs]; gcongr; /-> ⊢ |K p.1 p.2| ≤ B p.2 -/ exact hb _ hp _
  have A (T : ℝ) (hT : 0 < T) : ∫ r, lap w r*∫ t in (0:ℝ)..T, exp (-‖r-z‖^2*t^2) = -2*∫ r : Space, w (T⁻¹ • r+z)*exp (-1*‖r‖^2) := by
    rw [← F T hT _ (fun _ => 1) _ hl (by fun_prop) (by fun_prop) (fun t _ r => by simp; /-> t : ℝ;  x✝ : t ∈ Set.Ioc 0 T;  r : Space  ⊢ 0 ≤ ‖r - z‖ ^ 2 * t ^ 2 -/ positivity)]
    --> ⊢ ∫ (t : ℝ) in 0..T, ∫ (r : Space), lap w r * rexp (-‖r - z‖ ^ 2 * t ^ 2) = …
    trans ∫ t in (0:ℝ)..T, ∫ r, w r*((4*t^4*‖r-z‖^2-6*t^2)*exp (-‖r-z‖^2*t^2))
    --> ⊢ … = ∫ (t : ℝ) in 0..T, ∫ (r : Space), w r * ((4 * t ^ 4 * ‖r - z‖ ^ 2 - 6 * t ^ 2) * rexp (-‖r - z‖ ^ 2 * t ^ 2))
    · simp only [intervalIntegral.integral_of_le hT.le]
      --> ⊢ ∫ (t : ℝ) in Set.Ioc 0 T, … ∂volume = ∫ (t : ℝ) in Set.Ioc 0 T, … ∂volume
      refine setIntegral_congr_fun measurableSet_Ioc fun t ht => ?_
      --> t : ℝ;  ht : t ∈ Set.Ioc 0 T
      --> ⊢ ∫ (r : Space), lap w r * rexp (-‖r - z‖ ^ 2 * t ^ 2) = ∫ (r : Space), w r * ((4 * t ^ 4 * ‖r - z‖ ^ 2 - 6 * t ^ 2) * rexp (-‖r - z‖ ^ 2 * t ^ 2))
      let g : Gs := ⟨t^2,z 0,z 1,z 2,1,pow_pos ht.1 2⟩
      have e (r) : exp (-‖r-z‖^2*t^2) = g.f r := by simp [Gs.eq, g, nsq]; /-> ⊢ (-(r.ofLp 2 - z.ofLp 2) ^ 2 + (-(r.ofLp 1 - z.ofLp 1) ^ 2 + -(r.ofLp 0 - z.ofLp 0) ^ 2)) * t ^ 2 = -(t ^ 2 * ((r.ofLp 0 - z.ofLp 0) ^ 2 + (r.ofLp 1 - z.ofLp 1) ^ 2 + (r.ofLp 2 - z.ofLp 2) ^ 2)) -/ ring
      simp only [e]; refine (h.sym g.nice).trans ?_
      --> ⊢ ip (lap g.f) w = ∫ (r : Space), w r * ((4 * t ^ 4 * ‖r - z‖ ^ 2 - 6 * t ^ 2) * g.f r)
      unfold ip; congr 1; ext r
      --> r : Space  ⊢ lap g.f r * w r = w r * ((4 * t ^ 4 * ‖r - z‖ ^ 2 - 6 * t ^ 2) * g.f r)
      simp only [lap, Gs.pd2, Fin.sum_univ_three, nsq]; simp [g, Gs.P]; ring
    --> ⊢ ∫ (t : ℝ) in 0..T, ∫ (r : Space), w r * ((4 * t ^ 4 * ‖r - z‖ ^ 2 - 6 * t ^ 2) * rexp (-‖r - z‖ ^ 2 * t ^ 2)) = …
    rw [F T hT _ (fun r => (4*T^4*‖r-z‖^2+6*T^2)*1) _ ht.rapid (by fun_prop) (by fun_prop) (fun t ⟨h0,h1⟩ r => by
      --> t : ℝ;  x✝ : t ∈ Set.Ioc 0 T;  r : Space;  h0 : 0 < t;  h1 : t ≤ T
      --> ⊢ |… * rexp (-‖r - z‖ ^ 2 * t ^ 2)| ≤ (4 * T ^ 4 * ‖r - z‖ ^ 2 + 6 * T ^ 2) * 1
      rw [abs_mul]; gcongr
      --> ⊢ |4 * t ^ 4 * ‖r - z‖ ^ 2 - 6 * t ^ 2| ≤ 4 * T ^ 4 * ‖r - z‖ ^ 2 + 6 * T ^ 2
      · refine (abs_sub _ _).trans ?_
        --> ⊢ |4 * t ^ 4 * ‖r - z‖ ^ 2| + |6 * t ^ 2| ≤ 4 * T ^ 4 * ‖r - z‖ ^ 2 + 6 * T ^ 2
        rw [abs_of_nonneg (by positivity), abs_of_nonneg (by positivity)]; /-> ⊢ 4 * t ^ 4 * ‖r - z‖ ^ 2 + 6 * t ^ 2 ≤ 4 * T ^ 4 * ‖r - z‖ ^ 2 + 6 * T ^ 2 -/ gcongr
      --> ⊢ |rexp (-‖r - z‖ ^ 2 * t ^ 2)| ≤ 1
      · simp; /-> ⊢ 0 ≤ ‖r - z‖ ^ 2 * t ^ 2 -/ positivity)]
    --> ⊢ ∫ (r : Space), w r * ∫ (t : ℝ) in 0..T, … * rexp (-‖r - z‖ ^ 2 * t ^ 2) = …
    have e (s : ℝ) : ∫ t in (0:ℝ)..T, (4*t^4*s-6*t^2)*exp (-s*t^2) = -2*T^3*exp (-s*T^2) := by
      rw [intervalIntegral.integral_eq_sub_of_hasDerivAt (f := fun t => -2*t^3*exp (-s*t^2)) (fun t _ => (((hasDerivAt_pow 3 t).const_mul _).fun_mul ((hasDerivAt_pow 2 t).const_mul _).exp).congr_deriv (by norm_num; ring)) (Continuous.intervalIntegrable (by fun_prop) _ _)]; /-> ⊢ -2 * T ^ 3 * rexp (-s * T ^ 2) - -2 * 0 ^ 3 * rexp (-s * 0 ^ 2) = -2 * T ^ 3 * rexp (-s * T ^ 2) -/ simp
    simp only [e]
    --> ⊢ ∫ (r : Space), w r * (-2 * T ^ 3 * rexp (-‖r - z‖ ^ 2 * T ^ 2)) = …
    have := Measure.integral_comp_smul_of_nonneg (volume : Measure Space) (fun r => w (T⁻¹ • r+z)*exp (-1*‖r‖^2)) T (hR := hT.le)
    --> this : ∫ (x : Space), w (T⁻¹ • T • x + z) * rexp (-1 * ‖T • x‖ ^ 2) = (T ^ Module.finrank ℝ Space)⁻¹ • ∫ (x : Space), w (T⁻¹ • x + z) * rexp (-1 * ‖x‖ ^ 2)
    rw [finrank_euclideanSpace_fin, eq_inv_smul_iff₀ (by positivity), smul_eq_mul] at this
    --> this : T ^ 3 * ∫ (x : Space), w (T⁻¹ • T • x + z) * rexp (-1 * ‖T • x‖ ^ 2) = ∫ (x : Space), w (T⁻¹ • x + z) * rexp (-1 * ‖x‖ ^ 2)
    rw [← this, ← integral_add_right_eq_self _ z]; simp only [← integral_const_mul]; congr 1; ext r
    --> r : Space
    --> ⊢ w (r + z) * (-2 * T ^ 3 * rexp (-‖r + z - z‖ ^ 2 * T ^ 2)) = -2 * (T ^ 3 * (w (T⁻¹ • T • r + z) * rexp (-1 * ‖T • r‖ ^ 2)))
    simp only [inv_smul_smul₀ hT.ne', norm_smul, mul_pow, norm_eq_abs, sq_abs, add_sub_cancel_right]; /-> ⊢ w (r + z) * (-2 * T ^ 3 * rexp (-‖r‖ ^ 2 * T ^ 2)) = -2 * (T ^ 3 * (w (r + z) * rexp (-1 * (T ^ 2 * ‖r‖ ^ 2)))) -/ ring_nf
  have hg : Trial fun r : Space => exp (-1*‖r‖^2) := by fun_prop (disch := positivity)
  obtain ⟨C,hC⟩ := ht.rapid.decay 0
  --> C : ℝ;  hC : ∀ (x : Space), (1 + ‖x‖) ^ 0 * |w x| ≤ C
  have hc := ht.continuous
  --> hc : Continuous w
  have L1 : Tendsto (fun T : ℝ => ∫ r : Space, w (T⁻¹ • r+z)*exp (-1*‖r‖^2)) atTop (𝓝 (∫ r : Space, w z*exp (-1*‖r‖^2))) := by
    refine tendsto_integral_filter_of_dominated_convergence _ (.of_forall fun T => Continuous.aestronglyMeasurable (by fun_prop)) (.of_forall fun T => .of_forall fun r => ?_) (hg.integrable.const_mul C) (.of_forall fun r => ?_)
    --> T : ℝ;  r : Space  ⊢ ‖w (T⁻¹ • r + z) * rexp (-1 * ‖r‖ ^ 2)‖ ≤ C * rexp (-1 * ‖r‖ ^ 2)
    · simp only [norm_mul, norm_eq_abs, abs_exp]; gcongr; /-> ⊢ |w (T⁻¹ • r + z)| ≤ C -/ simpa using hC _
    --> r : Space
    --> ⊢ Tendsto (fun n => w (n⁻¹ • r + z) * rexp (-1 * ‖r‖ ^ 2)) atTop (𝓝 (w z * rexp (-1 * ‖r‖ ^ 2)))
    · refine ((hc.tendsto z).comp ?_).mul_const _
      --> ⊢ Tendsto (fun n => n⁻¹ • r + z) atTop (𝓝 z)
      simpa using ((tendsto_inv_atTop_zero (𝕜 := ℝ)).smul_const r).add_const z
  have ne : ∀ᵐ r : Space, 0 < ‖r-z‖^2 := by
    filter_upwards [volume.ae_ne z] with r hr using pow_pos (norm_pos_iff.2 (sub_ne_zero.2 hr)) 2
  have e (r : Space) : ∫ t in Set.Ioi (0:ℝ), exp (-‖r-z‖^2*t^2) = √π/2/‖r-z‖ := by
    rw [integral_gaussian_Ioi, sqrt_div pi_pos.le, sqrt_sq (norm_nonneg _)]; /-> ⊢ √π / ‖r - z‖ / 2 = √π / 2 / ‖r - z‖ -/ ring
  have L2 : Tendsto (fun T : ℝ => ∫ r, lap w r*∫ t in (0:ℝ)..T, exp (-‖r-z‖^2*t^2)) atTop (𝓝 (∫ r, lap w r*(√π/2/‖r-z‖))) := by
    refine tendsto_integral_filter_of_dominated_convergence (fun r => |lap w r| *(√π/2/‖r-z‖)) (.of_forall fun T => hl.measurable.aestronglyMeasurable.mul (Continuous.aestronglyMeasurable (by fun_prop))) ?_ (Weight.rapid_mul (by fun_prop) hl.abs).integrable ?_
    --> ⊢ ∀ᶠ (n : ℝ) in atTop, ∀ᵐ (a : Space), ‖lap w a * ∫ (t : ℝ) in 0..n, rexp (-‖a - z‖ ^ 2 * t ^ 2)‖ ≤ |lap w a| * (√π / 2 / ‖a - z‖)
    · filter_upwards [eventually_ge_atTop 0] with T hT
      --> T : ℝ;  hT : 0 ≤ T
      --> ⊢ ∀ᵐ (a : Space), ‖lap w a * ∫ (t : ℝ) in 0..T, rexp (-‖a - z‖ ^ 2 * t ^ 2)‖ ≤ |lap w a| * (√π / 2 / ‖a - z‖)
      filter_upwards [ne] with r hr
      --> r : Space;  hr : 0 < ‖r - z‖ ^ 2
      --> ⊢ ‖lap w r * ∫ (t : ℝ) in 0..T, rexp (-‖r - z‖ ^ 2 * t ^ 2)‖ ≤ |lap w r| * (√π / 2 / ‖r - z‖)
      rw [norm_mul, ← e, intervalIntegral.integral_of_le hT, norm_of_nonneg (integral_nonneg fun _ => (exp_pos _).le)]
      --> ⊢ ‖lap w r‖ * ∫ (x : ℝ) in Set.Ioc 0 T, rexp (-‖r - z‖ ^ 2 * x ^ 2) ∂volume ≤ |lap w r| * ∫ (t : ℝ) in Set.Ioi 0, rexp (-‖r - z‖ ^ 2 * t ^ 2)
      exact mul_le_mul_of_nonneg_left (setIntegral_mono_set (integrable_exp_neg_mul_sq hr).integrableOn (.of_forall fun _ => (exp_pos _).le) (.of_forall fun _ h => h.1)) (abs_nonneg _)
    --> ⊢ ∀ᵐ (a : Space), Tendsto (fun n => lap w a * ∫ (t : ℝ) in 0..n, rexp (-‖a - z‖ ^ 2 * t ^ 2)) atTop (𝓝 (lap w a * (√π / 2 / ‖a - z‖)))
    · filter_upwards [ne] with r hr
      --> r : Space;  hr : 0 < ‖r - z‖ ^ 2
      --> ⊢ Tendsto (fun n => lap w r * ∫ (t : ℝ) in 0..n, rexp (-‖r - z‖ ^ 2 * t ^ 2)) atTop (𝓝 (lap w r * (√π / 2 / ‖r - z‖)))
      rw [← e]; /-> ⊢ Tendsto … atTop (𝓝 (lap w r * ∫ (t : ℝ) in Set.Ioi 0, rexp (-‖r - z‖ ^ 2 * t ^ 2))) -/ exact (intervalIntegral_tendsto_integral_Ioi 0 (integrable_exp_neg_mul_sq hr).integrableOn tendsto_id).const_mul _
  have E := tendsto_nhds_unique (L2.congr' ((eventually_gt_atTop 0).mono A)) (L1.const_mul (-2))
  --> E : ∫ (r : Space), lap w r * (√π / 2 / ‖r - z‖) = -2 * ∫ (r : Space), w z * rexp (-1 * ‖r‖ ^ 2)
  have G : ∫ r : Space, exp (-1*‖r‖^2) = π*√π := by simpa [Gs.eq, p32, nsq] using Gs.int ⟨1,0,0,0,1,one_pos⟩
  have e (r) : lap w r*(√π/2/‖r-z‖) = √π/2*(lap w r/‖z-r‖) := by rw [norm_sub_rev]; /-> ⊢ lap w r * (√π / 2 / ‖z - r‖) = √π / 2 * (lap w r / ‖z - r‖) -/ ring
  simp only [e, integral_const_mul, G] at E
  --> E : √π / 2 * ∫ (a : Space), lap w a / ‖z - a‖ = -2 * (w z * (π * √π))
  apply mul_left_cancel₀ (sqrt_pos.2 pi_pos).ne'; /-> ⊢ √π * ∫ (r : Space), lap w r / ‖z - r‖ = √π * (-4 * π * w z) -/ linarith
lemma dirichlet {w y} (h : Nice w) (hy : Rapid y) {e : ℝ} (he : 0 < e) : 2*ip y w - 1/(4*π*e)*Co y y ≤ e*∫ r, gradSq w r := by
  have H := coulomb_tangent_le hy (h.l.const_mul (-e))
  --> H : (2 * ∫ (x : Space) (y_1 : Space), y x * (-e * lap w y_1) / ‖x - y_1‖) - ∫ (x : Space) (y : Space), -e * lap w x * (-e * lap w y) / ‖x - y‖ ≤ ∫ (x : Space) (y_1 : Space), y x * y y_1 / ‖x - y_1‖
  have E (c : ℝ) (x) : ∫ r, c*(-e*lap w r)/‖x-r‖ = (4*π*e)*(c*w x) := by
    simp only [mul_div_assoc, integral_const_mul, poisson h]; /-> ⊢ c * (-e * (-4 * π * w x)) = 4 * π * e * (c * w x) -/ ring
  simp only [E] at H
  --> H : (2 * ∫ (x : Space), 4 * π * e * (y x * w x)) - ∫ (x : Space), 4 * π * e * (-e * lap w x * w x) ≤ …
  simp only [mul_assoc (-e), integral_const_mul] at H
  --> H : 2 * (4 * π * e * ∫ (a : Space), y a * w a) - 4 * π * e * (-e * ∫ (a : Space), lap w a * w a) ≤ …
  change _ ≤ Co y y at H
  --> H : 2 * (4 * π * e * ∫ (a : Space), y a * w a) - 4 * π * e * (-e * ∫ (a : Space), lap w a * w a) ≤ Co y y
  rw [h.kin, sub_le_comm, one_div, le_inv_mul_iff₀ (by positivity)]; unfold ip; /-> ⊢ 4 * π * e * ((2 * ∫ (r : Space), y r * w r) - e * -∫ (r : Space), lap w r * w r) ≤ Co y y -/ linarith
end Z
end
end

-- Module Bx
section
noncomputable section
namespace Z
open QM Numerics Finset Real
lemma aVp (j) : 0 < aV j := mxp _
lemma ktp (j) : 0 < kt j := mxp _
lemma tap (k) : 0 < ta k := by unfold ta; /-> ⊢ 0 < if k < nW then aV (tJ k) else max (ta0 k) 1e-9 -/ split_ifs <;> exact mxp _
lemma gmono {a r s : ℝ} (ha : 0 ≤ a) (h : r ≤ s) : exp (-a*s) ≤ exp (-a*r) := exp_le_exp.2 (by nlinarith)
lemma glo_le {c a r s x : ℝ} (ha : 0 ≤ a) (h0 : 0 ≤ r) (h1 : r ≤ x) (h2 : x ≤ s) : glo c a r s ≤ c*exp (-a*x^2) := by
  unfold glo; split_ifs with h
  --> h : 0 ≤ c  ⊢ c * rexp (-a * s ^ 2) ≤ c * rexp (-a * x ^ 2)
  · exact mul_le_mul_of_nonneg_left (gmono ha (by nlinarith)) h
  --> h : ¬0 ≤ c  ⊢ c * rexp (-a * r ^ 2) ≤ c * rexp (-a * x ^ 2)
  · exact mul_le_mul_of_nonpos_left (gmono ha (by nlinarith)) (by linarith)
lemma gtail {c a r s : ℝ} (ha : 0 ≤ a) (h : r ≤ s) : -|c| *exp (-a*r) ≤ c*exp (-a*s) := by
  nlinarith [gmono ha h, neg_abs_le c, abs_nonneg c, exp_pos (-a*s)]
lemma cover (f : ℕ → ℝ) {r} (h : f 0 ≤ r) (n) : f n ≤ r ∨ ∃ i < n, f i ≤ r ∧ r ≤ f (i+1) := …  -- left out, as it's much like another proof
lemma rgp (s i) : 0 ≤ rg s i := abs_nonneg _
lemma coul_le (F : Num.Facts) {r : ℝ} (hr : 0 < r) : 1/r ≤ cC0+epsH/r^2+∑ j ∈ range nJ, cC j*exp (-aV j*r^2) := by
  obtain ⟨h0,he,hc,h1,h2,h3,h4⟩ := F.okC
  --> h0 : rg 0 0 = 0;  he : 0 ≤ epsH;  hc : ∀ j < nJ, 0 ≤ cC j;  h1 : 0 < rg 0 (nR 0)
  --> h2 : 1 / rg 0 (nR 0) ≤ cC0;  h3 : rg 0 1 ≤ epsH
  --> h4 : ∀ i < nR 0, i = 0 ∨ 0 < rg 0 i ∧ 1 / rg 0 i ≤ cC0 + epsH / rg 0 (i + 1) ^ 2 + ∑ j ∈ range nJ, glo (cC j) (aV j) (rg 0 i) (rg 0 (i + 1))
  have s0 : 0 ≤ ∑ j ∈ range nJ, cC j*exp (-aV j*r^2) := sum_nonneg fun j hj => mul_nonneg (hc j (mem_range.1 hj)) (exp_pos _).le
  have s1 : 0 ≤ epsH/r^2 := by positivity
  rcases cover (rg 0) (h0.le.trans hr.le) (nR 0) with h|⟨i,hi,a,b⟩
  --> h : rg 0 (nR 0) ≤ r
  · linarith [one_div_le_one_div_of_le h1 h]
  --> i : ℕ;  hi : i < nR 0;  a : rg 0 i ≤ r;  b : r ≤ rg 0 (i + 1)
  rcases h4 i hi with rfl|⟨c,d⟩
  --> hi : 0 < nR 0;  a : rg 0 0 ≤ r;  b : r ≤ rg 0 (0 + 1)
  · have : 1/r ≤ epsH/r^2 := by rw [div_le_div_iff₀ hr (by positivity)]; /-> ⊢ 1 * r ^ 2 ≤ epsH * r -/ nlinarith
    linarith [one_div_pos.2 h1]
  --> c : 0 < rg 0 i
  --> d : 1 / rg 0 i ≤ cC0 + epsH / rg 0 (i + 1) ^ 2 + ∑ j ∈ range nJ, glo (cC j) (aV j) (rg 0 i) (rg 0 (i + 1))
  refine (one_div_le_one_div_of_le c a).trans (d.trans (add_le_add (by gcongr) (sl fun j _ => glo_le (aVp j).le c.le a b)))
def Wr (r : ℝ) := 1/r+flo+∑ j ∈ range nK, -kk j*exp (-kt j*r^2)
def Ur (r : ℝ) := ∑ j ∈ range nU, uu j*exp (-ut j*r^2)
lemma UW (F : Num.Facts) {r : ℝ} (hr : 0 < r) : 0 < Wr r ∧ 1 ≤ Wr r*Ur r := by
  obtain ⟨h0,hu,-,h1,h2⟩ := F.okU
  --> h0 : rg 1 0 = 0;  hu : ∀ j < nU, 0 ≤ ut j
  --> h1 : 1 ≤ max wEnd 0 * ∑ j ∈ range nU, if ut j = 0 then uu j else -|uu j| * rexp (-ut j * rEnd ^ 2)
  --> h2 : ∀ i < nR 1, 1 ≤ cellU (rg 1 i) (rg 1 (i + 1))
  have K {w u : ℝ} (h : 1 ≤ max w 0*u) (a : w ≤ Wr r) (b : u ≤ Ur r) : 0 < Wr r ∧ 1 ≤ Wr r*Ur r := by
    rcases le_or_gt w 0 with c|c
    --> c : w ≤ 0
    · rw [max_eq_right c] at h; /-> h : 1 ≤ 0 * u -/ linarith
    --> c : 0 < w
    rw [max_eq_left c.le] at h
    --> h : 1 ≤ w * u
    have : 0 < u := by nlinarith
    constructor <;> nlinarith
  rcases cover (rg 1) (h0.le.trans hr.le) (nR 1) with h|⟨i,hi,a,b⟩
  --> h : rg 1 (nR 1) ≤ r
  · have : rEnd^2 ≤ r^2 := pow_le_pow_left₀ (rgp _ _) h 2
    refine K h1 (add_le_add (by linarith [one_div_pos.2 hr]) (sl fun j _ => gtail (ktp j).le this)) (sl fun j hj => ?_)
    --> j : ℕ;  hj : j < nU
    --> ⊢ (if ut j = 0 then uu j else -|uu j| * rexp (-ut j * rEnd ^ 2)) ≤ uu j * rexp (-ut j * r ^ 2)
    split_ifs with e
    --> e : ut j = 0  ⊢ uu j ≤ uu j * rexp (-ut j * r ^ 2)
    · simp [e]
    --> e : ¬ut j = 0  ⊢ -|uu j| * rexp (-ut j * rEnd ^ 2) ≤ uu j * rexp (-ut j * r ^ 2)
    · exact gtail (hu j hj) this
  --> i : ℕ;  hi : i < nR 1;  a : rg 1 i ≤ r;  b : r ≤ rg 1 (i + 1)
  exact K (h2 i hi) (add_le_add (by gcongr) (sl fun j _ => glo_le (ktp j).le (rgp _ _) a b)) (sl fun j hj => glo_le (hu j hj) (rgp _ _) a b)
def tG (k : ℕ) (c : ℝ) : Gs := ⟨ta k,tx k,ty k,tz k,c,tap k⟩
def tF (k) := (tG k 1).f
lemma tG_f (k c r) : (tG k c).f r = c*tF k r := by simp [tF, Gs.eq, tG]
lemma tF_pos (k r) : 0 < tF k r := mul_pos one_pos (exp_pos _)
lemma amax_le {a x p h : ℝ} (t) (ha : 0 < a) (H : |p-x| ≤ h) : exp (-a*(p-t)^2) ≤ amax a (x-t) h := by
  refine gmono ha.le ?_
  --> ⊢ max (|x - t| - h) 0 ^ 2 ≤ (p - t) ^ 2
  rw [← sq_abs (p-t)]; refine pow_le_pow_left₀ (le_max_right _ _) (max_le ?_ (abs_nonneg _)) 2
  --> ⊢ |x - t| - h ≤ |p - t|
  linarith [abs_sub_le x p t, abs_sub_comm x p]
lemma axis1 {a d h u : ℝ} (ha : 0 < a) (hh : 0 < h) (u0 : 0 ≤ u) (u1 : u ≤ 1) :
    0 ≤ u*alo a d h 1+(1-u)*alo a d h (-1) ∧ u*alo a d h 1+(1-u)*alo a d h (-1) ≤ exp (-a*(d+h*(2*u-1))^2) ∧ exp (-a*(d+h*(2*u-1))^2) ≤ u*aup a d h 1+(1-u)*aup a d h (-1) := by
  have u2 : 0 ≤ 1-u := by linarith
  unfold alo aup; refine ⟨?_,?_,?_⟩ <;> split_ifs with c
  --> c : |2 * a * d * h| < 1
  --> ⊢ 0 ≤ u * (rexp (-a * (d ^ 2 + h ^ 2)) * (1 - 2 * a * d * h * 1)) + (1 - u) * (rexp (-a * (d ^ 2 + h ^ 2)) * (1 - 2 * a * d * h * -1))
  · obtain ⟨c,e⟩ := abs_lt.1 c
    --> c : -1 < 2 * a * d * h;  e : 2 * a * d * h < 1
    exact add_nonneg (mul_nonneg u0 (mul_nonneg (exp_pos _).le (by linarith))) (mul_nonneg u2 (mul_nonneg (exp_pos _).le (by linarith)))
  --> c : ¬|2 * a * d * h| < 1  ⊢ 0 ≤ u * 0 + (1 - u) * 0
  · simp
  --> c : |2 * a * d * h| < 1
  --> ⊢ u * (rexp (-a * (d ^ 2 + h ^ 2)) * (1 - 2 * a * d * h * 1)) + (1 - u) * (rexp (-a * (d ^ 2 + h ^ 2)) * (1 - 2 * a * d * h * -1)) ≤ …
  · calc _ = exp (-a*(d^2+h^2))*(-2*a*d*h*(2*u-1)+1) := by ring
      _ ≤ exp (-a*(d^2+h^2))*exp (-2*a*d*h*(2*u-1)) := by gcongr; /-> ⊢ -2 * a * d * h * (2 * u - 1) + 1 ≤ rexp (-2 * a * d * h * (2 * u - 1)) -/ exact add_one_le_exp _
      _ ≤ _ := by rw [← exp_add, exp_le_exp]; /-> ⊢ -a * (d ^ 2 + h ^ 2) + -2 * a * d * h * (2 * u - 1) ≤ -a * (d + h * (2 * u - 1)) ^ 2 -/ linarith [show 0 ≤ a*h^2*u*(1-u) by positivity]
  --> c : ¬|2 * a * d * h| < 1  ⊢ u * 0 + (1 - u) * 0 ≤ rexp (-a * (d + h * (2 * u - 1)) ^ 2)
  · simp [exp_nonneg]
  --> c : a * h ^ 2 < 0.2
  --> ⊢ … ≤ u * rexp (-a * d ^ 2 - 2 * a * d * h * 1) + (1 - u) * rexp (-a * d ^ 2 - 2 * a * d * h * -1)
  · refine le_trans ?_ (convexOn_exp.2 trivial trivial u0 u2 (by ring))
    --> ⊢ … ≤ rexp (u • (-a * d ^ 2 - 2 * a * d * h * 1) + (1 - u) • (-a * d ^ 2 - 2 * a * d * h * -1))
    simp only [smul_eq_mul, exp_le_exp]; /-> ⊢ -a * (d + h * (2 * u - 1)) ^ 2 ≤ u * (-a * d ^ 2 - 2 * a * d * h * 1) + (1 - u) * (-a * d ^ 2 - 2 * a * d * h * -1) -/ linarith [show 0 ≤ a*(h*(2*u-1))^2 by positivity]
  --> c : ¬a * h ^ 2 < 0.2  ⊢ rexp (-a * (d + h * (2 * u - 1)) ^ 2) ≤ u * amax a d h + (1 - u) * amax a d h
  · have := amax_le (x := d) (p := d+h*(2*u-1)) (h := h) 0 ha (abs_le.2 ⟨by nlinarith, by nlinarith⟩)
    --> this : rexp (-a * (d + h * (2 * u - 1) - 0) ^ 2) ≤ amax a (d - 0) h
    simp only [sub_zero] at this; /-> this : rexp (-a * (d + h * (2 * u - 1)) ^ 2) ≤ amax a d h -/ linarith
lemma axis {x p h : ℝ} {m : ℕ} (hm : 0 < m) (hh : 0 < h) (H : |p-x| ≤ h) : ∃ i < m, ∃ u : ℝ, 0 ≤ u ∧ u ≤ 1 ∧ ∀ c a t, 0 < a →
    let v := u*axs c a (x-t) h m (2*i)+(1-u)*axs c a (x-t) h m (2*i+1)
    if 0 ≤ c then 0 ≤ v ∧ v ≤ exp (-a*(p-t)^2) else exp (-a*(p-t)^2) ≤ v := by
  have hq : 0 < h/m := by positivity
  have hm' : m*(h/m) = h := by field_simp
  obtain ⟨H1,H2⟩ := abs_le.1 H
  --> H1 : -h ≤ p - x;  H2 : p - x ≤ h
  obtain ⟨i,hi,a,b⟩ : ∃ i < m, x-h+2*i*(h/m) ≤ p ∧ p ≤ x-h+2*(i+1:ℕ)*(h/m) := by
    rcases cover (fun i => x-h+2*i*(h/m)) (r := p) (by simp; linarith) (m-1) with a|⟨i,hi,a⟩
    --> a : x - h + 2 * ↑(m - 1) * (h / ↑m) ≤ p
    · exact ⟨m-1, by omega, a, by rw [Nat.sub_add_cancel hm]; /-> ⊢ p ≤ x - h + 2 * ↑m * (h / ↑m) -/ linarith⟩
    --> i : ℕ;  hi : i < m - 1;  a : x - h + 2 * ↑i * (h / ↑m) ≤ p ∧ p ≤ x - h + 2 * ↑(i + 1) * (h / ↑m)
    · exact ⟨i, by omega, a⟩
  obtain ⟨u,hu⟩ : ∃ u, u*(2*(h/m)) = p-(x-h+2*i*(h/m)) := ⟨_, div_mul_cancel₀ _ (by positivity)⟩
  push_cast at b
  --> b : p ≤ x - h + 2 * (↑i + 1) * (h / ↑m)
  have u0 : 0 ≤ u := by nlinarith
  have u1 : u ≤ 1 := by nlinarith
  refine ⟨i,hi,u,u0,u1,fun c a t ha => ?_⟩
  --> c a t : ℝ;  ha : 0 < a
  have A := axis1 (d := x-t-h+(2*i+1)*(h/m)) ha hq u0 u1
  rw [show x-t-h+(2*i+1)*(h/m)+h/m*(2*u-1) = p-t by linarith] at A
  simp only [axs, show 2*i/2 = i by omega, show (2*i+1)/2 = i by omega, show sgn (2*i) = 1 by simp [sgn], show sgn (2*i+1) = -1 by simp [sgn]]
  split_ifs; /-> h✝ : 0 ≤ c  ⊢ 0 ≤ u * alo a (x - t - h + (2 * ↑i + 1) * (h / ↑m)) (h / ↑m) 1 + (1 - u) * alo a (x - t - h + (2 * ↑i + 1) * (h / ↑m)) (h / ↑m) (-1) ∧ u * alo a (x - t - h + (2 * ↑i + 1) * (h / ↑m)) (h / ↑m) 1 + (1 - u) * alo a (x - t - h + (2 * ↑i + 1) * (h / ↑m)) (h / ↑m) (-1) ≤ rexp (-a * (p - t) ^ 2) -/ exacts [⟨A.1,A.2.1⟩,A.2.2]
lemma mix {n m i : ℕ} {b u : ℝ} (f : ℕ → ℕ → ℝ) {g : ℕ → ℝ} (hi : i < m) (u0 : 0 ≤ u) (u1 : u ≤ 1) (h : ∀ i < 2*m, 0 ≤ b+∑ k ∈ range n, g k*f i k) : 0 ≤ b+∑ k ∈ range n, g k*(u*f (2*i) k+(1-u)*f (2*i+1) k) := by
  simp only [mul_add, mul_left_comm (g _), sum_add_distrib, ← mul_sum]
  --> ⊢ 0 ≤ b + (u * ∑ i_1 ∈ range n, g i_1 * f (2 * i) i_1 + (1 - u) * ∑ i_1 ∈ range n, g i_1 * f (2 * i + 1) i_1)
  linarith [mul_nonneg u0 (h (2*i) (by omega)), mul_nonneg (sub_nonneg.2 u1) (h (2*i+1) (by omega))]
lemma leaf_ok {s m x y z h} (hm : 0 < m) (hh : 0 < h) (H : leaf s x y z h m = 0) (r : Space) (h0 : |r 0-x| ≤ h) (h1 : |r 1-y| ≤ h) (h2 : |r 2-z| ≤ h) : 0 ≤ b0 s+lc nT (bc s) tF r := by
  unfold leaf at H; extract_lets nt top far base ex ey ez at H
  --> nt : ℕ;  top : ℕ → ℝ;  far : ℕ → ℕ;  base : ℝ;  ex ey ez : ℕ → ℕ → ℝ
  --> H : (∑ i ∈ range (2 * m), ∑ j ∈ range (2 * m), ∑ l ∈ range (2 * m), if 0 ≤ base + ∑ k ∈ range nt, if far k = 0 then 0 else ex i k * ey j k * ez l k then 0 else 1) = 0
  simp only [sum_eq_zero_iff, mem_range, ite_eq_left_iff, one_ne_zero, imp_false, not_not] at H
  --> H : ∀ i < 2 * m, ∀ i_1 < 2 * m, ∀ i_2 < 2 * m, 0 ≤ base + ∑ k ∈ range nt, if far k = 0 then 0 else ex i k * ey i_1 k * ez i_2 k
  obtain ⟨i,hi,u,u0,u1,A⟩ := axis hm hh h0
  --> i : ℕ;  hi : i < m;  u : ℝ;  u0 : 0 ≤ u;  u1 : u ≤ 1
  --> A : ∀ (c a t : ℝ), 0 < a → have v := u * axs c a (x - t) h m (2 * i) + (1 - u) * axs c a (x - t) h m (2 * i + 1); if 0 ≤ c then 0 ≤ v ∧ v ≤ rexp (-a * (r.ofLp 0 - t) ^ 2) else rexp (-a * (r.ofLp 0 - t) ^ 2) ≤ v
  obtain ⟨j,hj,v,v0,v1,B⟩ := axis hm hh h1
  --> j : ℕ;  hj : j < m;  v : ℝ;  v0 : 0 ≤ v;  v1 : v ≤ 1
  --> B : ∀ (c a t : ℝ), 0 < a → have v := v * axs c a (y - t) h m (2 * j) + (1 - v) * axs c a (y - t) h m (2 * j + 1); if 0 ≤ c then 0 ≤ v ∧ v ≤ rexp (-a * (r.ofLp 1 - t) ^ 2) else rexp (-a * (r.ofLp 1 - t) ^ 2) ≤ v
  obtain ⟨l,hl,w,w0,w1,C⟩ := axis hm hh h2
  --> l : ℕ;  hl : l < m;  w : ℝ;  w0 : 0 ≤ w;  w1 : w ≤ 1
  --> C : ∀ (c a t : ℝ), 0 < a → have v := w * axs c a (z - t) h m (2 * l) + (1 - w) * axs c a (z - t) h m (2 * l + 1); if 0 ≤ c then 0 ≤ v ∧ v ≤ rexp (-a * (r.ofLp 2 - t) ^ 2) else rexp (-a * (r.ofLp 2 - t) ^ 2) ≤ v
  let f (x : ℝ) (t : ℕ → ℝ) (i k) := axs (bc s k) (ta k) (x-t k) h m i
  let g (x t) (u : ℝ) (i k) := u*f x t (2*i) k+(1-u)*f x t (2*i+1) k
  let c (k) := if far k = 0 then 0 else bc s k
  have rot (a b d : ℕ → ℝ) : ∑ k ∈ range nT, c k*a k*b k*d k = ∑ k ∈ range nT, c k*d k*a k*b k := sc fun _ _ => by ring
  have K : 0 ≤ base+∑ k ∈ range nT, c k*g x tx u i k*g y ty v j k*g z tz w l k := by
    refine mix (f z tz) hl w0 w1 fun l hl => ?_
    --> hl✝ : l✝ < m
    --> C : ∀ (c a t : ℝ), 0 < a → have v := w * axs c a (z - t) h m (2 * l✝) + (1 - w) * axs c a (z - t) h m (2 * l✝ + 1); …
    --> hl : l < 2 * m  ⊢ 0 ≤ base + ∑ k ∈ range nT, c k * g x tx u i k * g y ty v j k * f z tz l k
    rw [rot]; refine mix (f y ty) hj v0 v1 fun j hj => ?_
    --> hj✝ : j✝ < m
    --> B : ∀ (c a t : ℝ), 0 < a → have v := v * axs c a (y - t) h m (2 * j✝) + (1 - v) * axs c a (y - t) h m (2 * j✝ + 1); …
    --> hj : j < 2 * m  ⊢ 0 ≤ base + ∑ k ∈ range nT, c k * f z tz l k * g x tx u i k * f y ty j k
    rw [rot]; refine mix (f x tx) hi u0 u1 fun i hi => ?_
    --> hi✝ : i✝ < m
    --> A : ∀ (c a t : ℝ), 0 < a → have v := u * axs c a (x - t) h m (2 * i✝) + (1 - u) * axs c a (x - t) h m (2 * i✝ + 1); …
    --> hi : i < 2 * m  ⊢ 0 ≤ base + ∑ k ∈ range nT, c k * f y ty j k * f z tz l k * f x tx i k
    rw [rot]; refine (H i hi j hj l hl).trans_eq (congrArg _ (sc fun k _ => ?_))
    --> k : ℕ;  x✝ : k < nt
    --> ⊢ (if far k = 0 then 0 else ex i k * ey j k * ez l k) = c k * f x tx i k * f y ty j k * f z tz l k
    by_cases e : far k = 0 <;> simp only [c,ex,ey,ez,f,e,if_true,if_false,zero_mul]
  refine K.trans ?_
  --> ⊢ base + ∑ k ∈ range nT, c k * g x tx u i k * g y ty v j k * g z tz w l k ≤ b0 s + lc nT (bc s) tF r
  simp only [base]; rw [add_assoc, add_le_add_iff_left, ← sum_add_distrib]
  --> ⊢ ∑ x_1 ∈ range nt, ((if far x_1 = 0 then min (bc s x_1) 0 * top x_1 else 0) + c x_1 * g x tx u i x_1 * g y ty v j x_1 * g z tz w l x_1) ≤ lc nT (bc s) tF r
  refine sl fun k _ => ?_
  --> k : ℕ;  x✝ : k < nt
  --> ⊢ (if far k = 0 then min (bc s k) 0 * top k else 0) + c k * g x tx u i k * g y ty v j k * g z tz w l k ≤ bc s k * tF k r
  have E : tF k r = exp (-ta k*(r 0-tx k)^2)*exp (-ta k*(r 1-ty k)^2)*exp (-ta k*(r 2-tz k)^2) := by simp only [tF, Gs.eq, tG, mul_add, exp_add, one_mul]
  have M {a b c d e f : ℝ} (p : 0 ≤ a ∧ a ≤ d) (q : 0 ≤ b ∧ b ≤ e) (r : 0 ≤ c ∧ c ≤ f) : a*b*c ≤ d*e*f :=
    mul_le_mul (mul_le_mul p.2 q.2 q.1 (p.1.trans p.2)) r.2 r.1 (mul_nonneg (p.1.trans p.2) (q.1.trans q.2))
  by_cases e : far k = 0 <;> simp only [c,e,if_true,if_false,zero_mul,add_zero,zero_add]
  --> e : far k = 0  ⊢ min (bc s k) 0 * top k ≤ bc s k * tF k r
  · have : tF k r ≤ top k := E.trans_le (M ⟨exp_nonneg _, amax_le _ (tap k) h0⟩ ⟨exp_nonneg _, amax_le _ (tap k) h1⟩ ⟨exp_nonneg _, amax_le _ (tap k) h2⟩)
    exact (mul_le_mul_of_nonpos_left this (min_le_right _ _)).trans (mul_le_mul_of_nonneg_right (min_le_left _ _) (tF_pos _ _).le)
  --> e : ¬far k = 0  ⊢ bc s k * g x tx u i k * g y ty v j k * g z tz w l k ≤ bc s k * tF k r
  have A := A (bc s k) _ (tx k) (tap k); have B := B (bc s k) _ (ty k) (tap k); have C := C (bc s k) _ (tz k) (tap k)
  --> A : have v := u * axs (bc s k) (ta k) (x - tx k) h m (2 * i) + (1 - u) * axs (bc s k) (ta k) (x - tx k) h m (2 * i + 1); if 0 ≤ bc s k then 0 ≤ v ∧ v ≤ rexp (-ta k * (r.ofLp 0 - tx k) ^ 2) else rexp (-ta k * (r.ofLp 0 - tx k) ^ 2) ≤ v
  --> B : have v := v * axs (bc s k) (ta k) (y - ty k) h m (2 * j) + (1 - v) * axs (bc s k) (ta k) (y - ty k) h m (2 * j + 1); if 0 ≤ bc s k then 0 ≤ v ∧ v ≤ rexp (-ta k * (r.ofLp 1 - ty k) ^ 2) else rexp (-ta k * (r.ofLp 1 - ty k) ^ 2) ≤ v
  --> C : have v := w * axs (bc s k) (ta k) (z - tz k) h m (2 * l) + (1 - w) * axs (bc s k) (ta k) (z - tz k) h m (2 * l + 1); if 0 ≤ bc s k then 0 ≤ v ∧ v ≤ rexp (-ta k * (r.ofLp 2 - tz k) ^ 2) else rexp (-ta k * (r.ofLp 2 - tz k) ^ 2) ≤ v
  rw [mul_assoc (bc s k), mul_assoc (bc s k), E]
  --> ⊢ bc s k * (g x tx u i k * g y ty v j k * g z tz w l k) ≤ bc s k * (rexp (-ta k * (r.ofLp 0 - tx k) ^ 2) * rexp (-ta k * (r.ofLp 1 - ty k) ^ 2) * rexp (-ta k * (r.ofLp 2 - tz k) ^ 2))
  by_cases p : 0 ≤ bc s k <;> simp only [p,if_true,if_false] at A B C
  --> p : 0 ≤ bc s k
  --> A : 0 ≤ … ∧ u * axs (bc s k) (ta k) (x - tx k) h m (2 * i) + (1 - u) * axs (bc s k) (ta k) (x - tx k) h m (2 * i + 1) ≤ …
  --> B : 0 ≤ … ∧ v * axs (bc s k) (ta k) (y - ty k) h m (2 * j) + (1 - v) * axs (bc s k) (ta k) (y - ty k) h m (2 * j + 1) ≤ …
  --> C : 0 ≤ … ∧ w * axs (bc s k) (ta k) (z - tz k) h m (2 * l) + (1 - w) * axs (bc s k) (ta k) (z - tz k) h m (2 * l + 1) ≤ …
  · exact mul_le_mul_of_nonneg_left (M A B C) p
  --> p : ¬0 ≤ bc s k
  --> A : … ≤ u * axs (bc s k) (ta k) (x - tx k) h m (2 * i) + (1 - u) * axs (bc s k) (ta k) (x - tx k) h m (2 * i + 1)
  --> B : … ≤ v * axs (bc s k) (ta k) (y - ty k) h m (2 * j) + (1 - v) * axs (bc s k) (ta k) (y - ty k) h m (2 * j + 1)
  --> C : … ≤ w * axs (bc s k) (ta k) (z - tz k) h m (2 * l) + (1 - w) * axs (bc s k) (ta k) (z - tz k) h m (2 * l + 1)
  · exact mul_le_mul_of_nonpos_left (M ⟨exp_nonneg _,A⟩ ⟨exp_nonneg _,B⟩ ⟨exp_nonneg _,C⟩) (not_le.1 p).le
lemma boxes (F : Num.Facts) {s} (hs : s < 2) (r : Space) : 0 ≤ b0 s+lc nT (bc s) tF r := by
  obtain ⟨A,B,C⟩ := F.okB
  --> A : ∀ s < 2, s < nN ∧ nS s = s ∧ hw s = 128 ∧ cen s 0 = 0 ∧ cen s 1 = 0 ∧ cen s 2 = 0 ∧ 0 ≤ b0 s + ∑ k ∈ range nT, -|bc s k| * rexp (-ta k * 90 ^ 2)
  --> B : ∀ k < nT, |tx k| ≤ 38 ∧ |ty k| ≤ 38 ∧ |tz k| ≤ 38
  --> C : ∀ n < nN, kid n = 0 ∧ 0 < cut n ∧ 0 < hw n ∧ leaf (nS n) (cen n 0) (cen n 1) (cen n 2) (hw n) (cut n) = 0 ∨ ∀ i < 2, ∀ j < 2, ∀ l < 2, child n (kid n + 4 * i + 2 * j + l) i j l = 0
  have half {p x h : ℝ} (H : |p-x| ≤ h) : ∃ i < 2, |p-(x+sgn i*(h/2))| ≤ h/2 := by
    rw [abs_le] at H
    --> H : -h ≤ p - x ∧ p - x ≤ h
    rcases le_total x p with a|a
    --> a : x ≤ p
    · exact ⟨0, by omega, by rw [sgn0, abs_le]; /-> ⊢ -(h / 2) ≤ p - (x + 1 * (h / 2)) ∧ p - (x + 1 * (h / 2)) ≤ h / 2 -/ constructor <;> linarith⟩
    --> a : p ≤ x
    · exact ⟨1, by omega, by rw [sgn1, abs_le]; /-> ⊢ -(h / 2) ≤ p - (x + -1 * (h / 2)) ∧ p - (x + -1 * (h / 2)) ≤ h / 2 -/ constructor <;> linarith⟩
  have K (d) : ∀ n < nN, nN ≤ n+d → |r 0-cen n 0| ≤ hw n → |r 1-cen n 1| ≤ hw n → |r 2-cen n 2| ≤ hw n → 0 ≤ b0 (nS n)+lc nT (bc (nS n)) tF r := by
    induction d with
    --> ⊢ ∀ n < nN, nN ≤ n + 0 → …
    | zero => intros; /-> a✝⁴ : n✝ < nN;  a✝³ : nN ≤ n✝ + 0;  a✝² : |r.ofLp 0 - cen n✝ 0| ≤ hw n✝;  a✝¹ : |r.ofLp 1 - cen n✝ 1| ≤ hw n✝;  a✝ : |r.ofLp 2 - cen n✝ 2| ≤ hw n✝  ⊢ 0 ≤ b0 (nS n✝) + lc nT (bc (nS n✝)) tF r -/ omega
    | succ d ih =>
      --> ih : ∀ n < nN, nN ≤ n + d → |r.ofLp 0 - cen n 0| ≤ hw n → |r.ofLp 1 - cen n 1| ≤ hw n → |r.ofLp 2 - cen n 2| ≤ hw n → 0 ≤ b0 (nS n) + lc nT (bc (nS n)) tF r
      --> ⊢ ∀ n < nN, nN ≤ n + (d + 1) → …
      intro n hn hd x y z
      --> n : ℕ;  hn : n < nN;  hd : nN ≤ n + (d + 1);  x : |r.ofLp 0 - cen n 0| ≤ hw n
      --> y : |r.ofLp 1 - cen n 1| ≤ hw n;  z : |r.ofLp 2 - cen n 2| ≤ hw n
      rcases C n hn with ⟨-,a,b,c⟩|c
      --> a : 0 < cut n;  b : 0 < hw n;  c : leaf (nS n) (cen n 0) (cen n 1) (cen n 2) (hw n) (cut n) = 0
      · exact leaf_ok a b c r x y z
      --> c : ∀ i < 2, ∀ j < 2, ∀ l < 2, child n (kid n + 4 * i + 2 * j + l) i j l = 0
      obtain ⟨i,hi,x⟩ := half x; obtain ⟨j,hj,y⟩ := half y; obtain ⟨l,hl,z⟩ := half z
      --> i : ℕ;  hi : i < 2;  x : |r.ofLp 0 - (cen n 0 + sgn i * (hw n / 2))| ≤ hw n / 2;  j : ℕ;  hj : j < 2
      --> y : |r.ofLp 1 - (cen n 1 + sgn j * (hw n / 2))| ≤ hw n / 2;  l : ℕ;  hl : l < 2
      --> z : |r.ofLp 2 - (cen n 2 + sgn l * (hw n / 2))| ≤ hw n / 2
      have c := c i hi j hj l hl
      --> c : child n (kid n + 4 * i + 2 * j + l) i j l = 0
      simp only [child, ite_eq_left_iff, one_ne_zero, imp_false, not_not] at c
      --> c : n < kid n + 4 * i + 2 * j + l ∧ kid n + 4 * i + 2 * j + l < nN ∧ nS (kid n + 4 * i + 2 * j + l) = nS n ∧ hw (kid n + 4 * i + 2 * j + l) = hw n / 2 ∧ cen (kid n + 4 * i + 2 * j + l) 0 = cen n 0 + sgn i * (hw n / 2) ∧ cen (kid n + 4 * i + 2 * j + l) 1 = cen n 1 + sgn j * (hw n / 2) ∧ cen (kid n + 4 * i + 2 * j + l) 2 = cen n 2 + sgn l * (hw n / 2)
      obtain ⟨a,b,c,e,f,g,h⟩ := c
      --> a : n < kid n + 4 * i + 2 * j + l;  b : kid n + 4 * i + 2 * j + l < nN
      --> c : nS (kid n + 4 * i + 2 * j + l) = nS n;  e : hw (kid n + 4 * i + 2 * j + l) = hw n / 2
      --> f : cen (kid n + 4 * i + 2 * j + l) 0 = cen n 0 + sgn i * (hw n / 2)
      --> g : cen (kid n + 4 * i + 2 * j + l) 1 = cen n 1 + sgn j * (hw n / 2)
      --> h : cen (kid n + 4 * i + 2 * j + l) 2 = cen n 2 + sgn l * (hw n / 2)
      rw [← c]; /-> ⊢ 0 ≤ b0 (nS (kid n + 4 * i + 2 * j + l)) + lc nT (bc (nS (kid n + 4 * i + 2 * j + l))) tF r -/ exact ih _ b (by omega) (by rwa [e,f]) (by rwa [e,g]) (by rwa [e,h])
  obtain ⟨a,b,c,d,e,f,g⟩ := A s hs
  --> a : s < nN;  b : nS s = s;  c : hw s = 128;  d : cen s 0 = 0;  e : cen s 1 = 0;  f : cen s 2 = 0
  --> g : 0 ≤ b0 s + ∑ k ∈ range nT, -|bc s k| * rexp (-ta k * 90 ^ 2)
  have K := K nN s a (by omega)
  --> K : |r.ofLp 0 - cen s 0| ≤ hw s → |r.ofLp 1 - cen s 1| ≤ hw s → |r.ofLp 2 - cen s 2| ≤ hw s → 0 ≤ b0 (nS s) + lc nT (bc (nS s)) tF r
  simp only [b,c,d,e,f,sub_zero] at K
  --> K : |r.ofLp 0| ≤ 128 → |r.ofLp 1| ≤ 128 → |r.ofLp 2| ≤ 128 → 0 ≤ b0 s + lc nT (bc s) tF r
  by_cases H : |r 0| ≤ 128 ∧ |r 1| ≤ 128 ∧ |r 2| ≤ 128
  --> H : |r.ofLp 0| ≤ 128 ∧ |r.ofLp 1| ≤ 128 ∧ |r.ofLp 2| ≤ 128
  · exact K H.1 H.2.1 H.2.2
  --> H : ¬(|r.ofLp 0| ≤ 128 ∧ |r.ofLp 1| ≤ 128 ∧ |r.ofLp 2| ≤ 128)
  refine g.trans (add_le_add le_rfl (sl fun k hk => ?_))
  --> k : ℕ;  hk : k < nT  ⊢ -|bc s k| * rexp (-ta k * 90 ^ 2) ≤ bc s k * tF k r
  simp only [tF, Gs.eq, tG, one_mul]; refine gtail (tap k).le ?_
  --> ⊢ 90 ^ 2 ≤ (r.ofLp 0 - tx k) ^ 2 + (r.ofLp 1 - ty k) ^ 2 + (r.ofLp 2 - tz k) ^ 2
  contrapose! H
  --> H : (r.ofLp 0 - tx k) ^ 2 + (r.ofLp 1 - ty k) ^ 2 + (r.ofLp 2 - tz k) ^ 2 < 90 ^ 2
  --> ⊢ |r.ofLp 0| ≤ 128 ∧ |r.ofLp 1| ≤ 128 ∧ |r.ofLp 2| ≤ 128
  have Q {p t : ℝ} (h : |t| ≤ 38) (q : (p-t)^2 ≤ 90^2) : |p| ≤ 128 := by linarith [abs_le_of_sq_le_sq q (by norm_num), abs_sub_abs_le_abs_sub p t]
  obtain ⟨x,y,z⟩ := B k hk
  --> x : |tx k| ≤ 38;  y : |ty k| ≤ 38;  z : |tz k| ≤ 38
  refine ⟨Q x ?_, Q y ?_, Q z ?_⟩ <;> linarith [sq_nonneg (r 0-tx k), sq_nonneg (r 1-ty k), sq_nonneg (r 2-tz k)]
end Z
end
end

-- Module One
section
noncomputable section
namespace Z
open QM Numerics Finset Real
def gG (i : ℕ) : Gs := ⟨ga i,gx i,gy i,gz i,gc i,mxp _⟩
def gF (i) := (gG i).f
@[fun_prop] lemma gR (i) : Rapid (gF i) := Gs.rapid _
@[fun_prop] lemma tR (i) : Rapid (tF i) := Gs.rapid _
lemma gN (i) : Nice (gF i) := Gs.nice _
def YY (p) := lc nG (Yc p) gF
@[fun_prop] lemma YR (i) : Rapid (YY i) := rlc gR
def V1 := lc nV cv tF
def Vw := lc nW cw tF
@[fun_prop] lemma V1R : Rapid V1 := rlc tR
@[fun_prop] lemma VwR : Rapid Vw := rlc tR
def mv (n : ℕ) (A : ℕ → ℕ → ℝ) (x : ℕ → ℝ) (i : ℕ) := ∑ j ∈ range n, A i j*x j
def dot (n : ℕ) (x y : ℕ → ℝ) := ∑ i ∈ range n, x i*y i
lemma qdot (n A x) : quad n A x = dot n x (mv n A x) := by simp only [quad,dot,mv,mul_sum,mul_assoc]
lemma mv_mul (n m) (A B : ℕ → ℕ → ℝ) (x) : mv n (fun i j => ∑ k ∈ range m, A i k*B k j) x = mv m A (mv n B x) := by
  ext i; simp only [mv,sum_mul,mul_sum,mul_assoc]; exact sum_comm
lemma qtr (n m) (A B : ℕ → ℕ → ℝ) (x) : quad n (fun i j => ∑ k ∈ range m, A k i*B k j) x = dot m (mv n A x) (mv n B x) := by
  simp only [quad,dot,mv,sum_mul_sum]; simp only [mul_sum,sum_mul]
  --> ⊢ ∑ x_1 ∈ range n, ∑ x_2 ∈ range n, ∑ i ∈ range m, x x_1 * (A i x_1 * B i x_2) * x x_2 = ∑ i ∈ range m, ∑ i_1 ∈ range n, ∑ j ∈ range n, A i i_1 * x i_1 * (B i j * x j)
  rw [sum_comm (s := range m)]; refine sc fun i _ => ?_
  --> i : ℕ;  x✝ : i < n
  --> ⊢ ∑ x_1 ∈ range n, ∑ i_1 ∈ range m, x i * (A i_1 i * B i_1 x_1) * x x_1 = ∑ x_1 ∈ range m, ∑ j ∈ range n, A x_1 i * x i * (B x_1 j * x j)
  rw [sum_comm]; congr! 2; /-> a✝¹ : x✝¹ ∈ range m;  a✝ : x✝ ∈ range n  ⊢ x i * (A x✝¹ i * B x✝¹ x✝) * x x✝ = A x✝¹ i * x i * (B x✝¹ x✝ * x x✝) -/ ring
lemma Bil.d {B} (h : Bil B) {n m c d f g} (hf : ∀ i, Rapid (f i)) (hg : ∀ i, Rapid (g i)) {A} (e : ∀ i j, B (f i) (g j) = A i j) : B (lc n c f) (lc m d g) = dot n c (mv m A d) := by
  simp only [h.q hf hg,e,dot,mv,mul_sum,mul_assoc]
lemma Bil.add {B} (h : Bil B) {f g u : Fn} (hf : Rapid f) (hg : Rapid g) (hu : Rapid u) : B (fun r => f r+g r) u = B f u+B g u := by
  have := h.l (n := 2) (c := fun _ => 1) (f := fun i => if i=0 then f else g) (fun i => by split_ifs <;> assumption) hu
  unfold lc at this; simpa [sum_range_succ] using this
lemma stage1 (F : Num.Facts) {w} (h : Nice w) : ∑ k ∈ range nT, tf k*ip (tF k) w^2 - quad nY2 F2 (fun p => ip (YY p) w) ≤ eta*∫ r, gradSq w r := by
  obtain ⟨he,-,-,H⟩ := F.okA
  --> he : 0 < eta
  --> H : psd (nT + nY2) fun i j => (if i < nT then tf i * (kd i j - ((if j < nT then cou (ta i) (tx i) (ty i) (tz i) 1 (ta j) (tx j) (ty j) (tz j) 1 * tf j else 0) + 2 * ∑ k ∈ range nY2, JtY i k * Kx k j) * (1 / (4 * π * eta))) else 2 * Kx (i - nT) j + if j < nT then 0 else F2 (i - nT) (j - nT)) - 1 / (4 * π * eta) * ∑ k ∈ range nY2, Kx k i * JK k j
  let t (k) := ip (tF k) w; set m := fun p => ip (YY p) w
  --> ⊢ ∑ k ∈ range nT, tf k * ip (tF k) w ^ 2 - quad nY2 F2 m ≤ eta * ∫ (r : Space), gradSq w r
  let x (i) := if i < nT then t i else m (i-nT)
  let c (k) := tf k*t k; let d := mv (nT+nY2) Kx x
  have r1 : Rapid (lc nT c tF) := rlc tR
  have r2 : Rapid (lc nY2 d YY) := rlc YR
  have D := dirichlet h (r1.add r2) he
  --> D : (2 * ip (fun x => lc nT c tF x + lc nY2 d YY x) w - 1 / (4 * π * eta) * Co (fun x => lc nT c tF x + lc nY2 d YY x) fun x => lc nT c tF x + lc nY2 d YY x) ≤ eta * ∫ (r : Space), gradSq w r
  have e1 (i j) : Co (tF i) (YY j) = JtY i j := (bil_co.r gR (tR i)).trans (sc fun k _ => congrArg _ (Gs.co _ _))
  have e2 (i j) : Co (YY i) (YY j) = JYY i j := (bil_co.l gR (YR j)).trans (sc fun k _ => congrArg _ ((bil_co.r gR (gR k)).trans (sc fun k _ => congrArg _ (Gs.co _ _))))
  rw [bil_ip.add r1 r2 h.t.rapid, bil_co.add r1 r2 (r1.add r2), bil_co.symm r1 (r1.add r2), bil_co.symm r2 (r1.add r2), bil_co.add r1 r2 r1, bil_co.add r1 r2 r2, bil_co.symm r2 r1,
    bil_co.d tR YR e1, bil_co.d YR YR e2, bil_co.d tR tR (fun i j => Gs.co _ _), bil_ip.l tR h.t.rapid, bil_ip.l YR h.t.rapid] at D
  --> D : 2 * (∑ i ∈ range nT, c i * ip (tF i) w + ∑ i ∈ range nY2, d i * ip (YY i) w) - 1 / (4 * π * eta) * (dot nT c (mv nT (fun i j => ap cou (tG i 1) (tG j 1)) c) + dot nT c (mv nY2 JtY d) + (dot nT c (mv nY2 JtY d) + dot nY2 d (mv nY2 JYY d))) ≤ eta * ∫ (r : Space), gradSq w r
  set J := fun i j => ap cou (tG i 1) (tG j 1)
  set K := 1/(4*π*eta)
  let A (i j) := if i < nT then tf i*(kd i j-((if j < nT then J i j*tf j else 0)+2*∑ k ∈ range nY2, JtY i k*Kx k j)*K) else 2*Kx (i-nT) j+(if j < nT then 0 else F2 (i-nT) (j-nT))
  have H : 0 ≤ quad (nT+nY2) (fun i j => A i j-K*∑ k ∈ range nY2, Kx k i*JK k j) x := H x
  rw [quad_sub,quad_mul,qtr,show mv _ JK x = mv nY2 JYY d from mv_mul _ _ _ _ _,qdot] at H
  --> H : 0 ≤ dot (nT + nY2) x (mv (nT + nY2) A x) - K * dot nY2 (mv (nT + nY2) Kx x) (mv nY2 JYY d)
  have a1 (i) (hi : i < nT) : x i*mv (nT+nY2) A x i = tf i*t i^2-K*(c i*mv nT J c i)-2*K*(c i*mv nY2 JtY d i) := by
    have b : mv nT J c i = ∑ j ∈ range (nT+nY2), (if j < nT then J i j*tf j else 0)*x j := by
      simp [sum_range_add]; /-> ⊢ mv nT J c i = ∑ x_1 ∈ range nT, if x_1 < nT then J i x_1 * tf x_1 * x x_1 else 0 -/ exact sc fun j hj => by simp [hj,x,c,mul_assoc]
    have : mv (nT+nY2) A x i = tf i*(x i-K*mv nT J c i-2*K*mv nY2 JtY d i) := by
      rw [b, ← kd_sum (n := nT+nY2) (i := i) (by omega) x, ← mv_mul (nT+nY2)]
      --> ⊢ mv (nT + nY2) A x i = tf i * (∑ j ∈ range (nT + nY2), kd i j * x j - K * ∑ j ∈ range (nT + nY2), (if j < nT then J i j * tf j else 0) * x j - 2 * K * mv (nT + nY2) (fun i j => ∑ k ∈ range nY2, JtY i k * Kx k j) x i)
      unfold mv; rw [mul_sum,mul_sum,← sum_sub_distrib,← sum_sub_distrib,mul_sum]
      --> ⊢ ∑ j ∈ range (nT + nY2), A i j * x j = ∑ i_1 ∈ range (nT + nY2), tf i * (kd i i_1 * x i_1 - K * ((if i_1 < nT then J i i_1 * tf i_1 else 0) * x i_1) - 2 * K * (… i i_1 * x i_1))
      exact sc fun j _ => by simp only [A,hi,if_true]; /-> j : ℕ;  x✝ : j < nT + nY2  ⊢ tf i * (kd i j - ((if j < nT then J i j * tf j else 0) + 2 * ∑ k ∈ range nY2, JtY i k * Kx k j) * K) * x j = tf i * (kd i j * x j - K * ((if j < nT then J i j * tf j else 0) * x j) - 2 * K * ((∑ k ∈ range nY2, JtY i k * Kx k j) * x j)) -/ ring
    rw [this]; simp only [x,hi,if_true,c]; /-> ⊢ t i * (tf i * (t i - K * mv nT J (fun k => tf k * t k) i - 2 * K * mv nY2 JtY d i)) = tf i * t i ^ 2 - K * (tf i * t i * mv nT J (fun k => tf k * t k) i) - 2 * K * (tf i * t i * mv nY2 JtY d i) -/ ring
  have a2 (i) : x (nT+i)*mv (nT+nY2) A x (nT+i) = 2*(d i*m i)+m i*mv nY2 F2 m i := by
    have b : mv nY2 F2 m i = ∑ j ∈ range (nT+nY2), (if j < nT then 0 else F2 i (j-nT))*x j := by
      rw [sum_range_add, sum_eq_zero (s := range nT) fun j hj => by simp [mem_range.1 hj]]; /-> ⊢ mv nY2 F2 m i = 0 + ∑ x_1 ∈ range nY2, (if nT + x_1 < nT then 0 else F2 i (nT + x_1 - nT)) * x (nT + x_1) -/ simp [x,mv]
    rw [b, show x (nT+i) = m i by simp [x]]
    --> ⊢ m i * mv (nT + nY2) A x (nT + i) = 2 * (d i * m i) + m i * ∑ j ∈ range (nT + nY2), (if j < nT then 0 else F2 i (j - nT)) * x j
    simp only [mv,A,d,show ¬ nT+i < nT by omega,if_false,Nat.add_sub_cancel_left,add_mul,sum_add_distrib,mul_assoc,← mul_sum]; /-> ⊢ m i * (2 * ∑ i_1 ∈ range (nT + nY2), Kx i i_1 * x i_1 + ∑ x_1 ∈ range (nT + nY2), (if x_1 < nT then 0 else F2 i (x_1 - nT)) * x x_1) = 2 * ((∑ j ∈ range (nT + nY2), Kx i j * x j) * m i) + m i * ∑ x_1 ∈ range (nT + nY2), (if x_1 < nT then 0 else F2 i (x_1 - nT)) * x x_1 -/ ring
  rw [dot,sum_range_add,sc a1] at H
  --> H : 0 ≤ ∑ i ∈ range nT, (tf i * t i ^ 2 - K * (c i * mv nT J c i) - 2 * K * (c i * mv nY2 JtY d i)) + ∑ x_1 ∈ range nY2, x (nT + x_1) * mv (nT + nY2) A x (nT + x_1) - …
  simp only [a2,sum_add_distrib,sum_sub_distrib,← mul_sum] at H
  --> H : 0 ≤ ∑ x ∈ range nT, tf x * t x ^ 2 - K * ∑ i ∈ range nT, c i * mv nT J c i - 2 * K * ∑ i ∈ range nT, c i * mv nY2 JtY d i + (2 * ∑ i ∈ range nY2, d i * m i + ∑ x ∈ range nY2, m x * mv nY2 F2 m x) - …
  have a3 (i) : c i*ip (tF i) w = tf i*t i^2 := by simp only [c,t]; /-> ⊢ tf i * ip (tF i) w * ip (tF i) w = tf i * ip (tF i) w ^ 2 -/ ring
  simp only [a3] at D
  --> D : 2 * (∑ x ∈ range nT, tf x * t x ^ 2 + ∑ i ∈ range nY2, d i * ip (YY i) w) - … ≤ eta * ∫ (r : Space), gradSq w r
  rw [qdot]; unfold dot at *; /-> H : 0 ≤ … - K * ∑ i ∈ range nY2, mv (nT + nY2) Kx x i * mv nY2 JYY d i;  D : … - K * (∑ i ∈ range nT, c i * mv nT J c i + ∑ i ∈ range nT, c i * mv nY2 JtY d i + (∑ i ∈ range nT, c i * mv nY2 JtY d i + ∑ i ∈ range nY2, d i * mv nY2 JYY d i)) ≤ eta * ∫ (r : Space), gradSq w r  ⊢ … - ∑ i ∈ range nY2, m i * mv nY2 F2 m i ≤ eta * ∫ (r : Space), gradSq w r -/ linarith
lemma poinc (k) {w} (h : Trial w) : 2*ta k*(∫ r, tF k r*w r^2)-2*ta k/p32 (π/ta k)*ip (tF k) w^2 ≤ ∫ r, tF k r*gradSq w r := by
  have H := gaussian_poincare (tap k) (tG k 1).P 1 h
  --> H : (2 * ta k * ↑1 * ∫ (x : Space), rexp (-ta k * ‖x - (tG k 1).P‖ ^ 2) * w x ^ 2) - ∑ m ∈ shellsBelow 1, 2 * ta k * (↑1 - ↑(m 0) - ↑(m 1) - ↑(m 2)) * (∫ (x : Space), oscillatorState (fun x => ta k) (tG k 1).P m x * rexp (-(ta k / 2) * ‖x - (tG k 1).P‖ ^ 2) * w x) ^ 2 ≤ ∫ (x : Space), rexp (-ta k * ‖x - (tG k 1).P‖ ^ 2) * gradSq w x
  have ha := tap k
  --> ha : 0 < ta k
  have e (r) : exp (-ta k*‖r-(tG k 1).P‖^2) = tF k r := (one_mul _).symm
  have o (r) : oscillatorState (fun _ => ta k) (tG k 1).P ![0,0,0] r*exp (-(ta k/2)*‖r-(tG k 1).P‖^2)*w r = √√(ta k/π)^3*(tF k r*w r) := by
    rw [← e, show -ta k = -(ta k/2)+ -(ta k/2) by ring, add_mul, exp_add]
    --> ⊢ … = √√(ta k / π) ^ 3 * (rexp (-(ta k / 2) * ‖r - (tG k 1).P‖ ^ 2) * rexp (-(ta k / 2) * ‖r - (tG k 1).P‖ ^ 2) * w r)
    simp [oscillatorState,oscillatorMode,Fin.prod_univ_three,nsq,mul_add,exp_add]; ring
  --> o : ∀ (r : Space), oscillatorState (fun x => ta k) (tG k 1).P ![0, 0, 0] r * rexp (-(ta k / 2) * ‖r - (tG k 1).P‖ ^ 2) * w r = √√(ta k / π) ^ 3 * (tF k r * w r)
  simp only [sum_shellsBelow,sum_range_one,Nat.sub_zero,e,o,integral_const_mul] at H
  --> H : (2 * ta k * ↑1 * ∫ (x : Space), tF k x * w x ^ 2) - 2 * ta k * (↑1 - ↑(![0, 0, 0] 0) - ↑(![0, 0, 0] 1) - ↑(![0, 0, 0] 2)) * (√√(ta k / π) ^ 3 * ∫ (a : Space), tF k a * w a) ^ 2 ≤ ∫ (x : Space), tF k x * gradSq w x
  have q : (√√(ta k/π)^3)^2 = (p32 (π/ta k))⁻¹ := by rw [pow_right_comm,sq_sqrt (sqrt_nonneg _),p32e ha,← inv_pow,← sqrt_inv,inv_div]
  rw [mul_pow,q] at H; refine le_trans (le_of_eq ?_) H; simp [ip]; /-> H : … - … * ((p32 (π / ta k))⁻¹ * (∫ (a : Space), tF k a * w a) ^ 2) ≤ ∫ (x : Space), tF k x * gradSq w x  ⊢ 2 * ta k / p32 (π / ta k) * (∫ (r : Space), tF k r * w r) ^ 2 = 2 * ta k * ((p32 (π / ta k))⁻¹ * (∫ (r : Space), tF k r * w r) ^ 2) -/ ring
lemma crude (F : Num.Facts) {w} (h : Nice w) : -quad nY2 F2 (fun p => ip (YY p) w) ≤ th*(∫ r, gradSq w r)+∫ r, (V1 r-2*Vw r-e1-dlt)*w r^2 := by
  have ht := h.t
  --> ht : Trial w
  have A := stage1 F h
  --> A : (∑ k ∈ range nT, tf k * ip (tF k) w ^ 2 - quad nY2 F2 fun p => ip (YY p) w) ≤ eta * ∫ (r : Space), gradSq w r
  have B := sl (n := nT) fun k hk => mul_le_mul_of_nonneg_left (poinc k ht) (F.okA.2.2.1 k hk)
  --> B : ∑ i ∈ range nT, tw i * ((2 * ta i * ∫ (r : Space), tF i r * w r ^ 2) - 2 * ta i / p32 (π / ta i) * ip (tF i) w ^ 2) ≤ ∑ i ∈ range nT, tw i * ∫ (r : Space), tF i r * gradSq w r
  have r1 : Rapid (lc nT tw tF) := rlc tR
  have r2 : Rapid (lc nT (fun k => 2*ta k*tw k) tF) := rlc tR
  have C : ip (lc nT tw tF) (gradSq w) ≤ (th-eta)*∫ r, gradSq w r := by
    rw [← integral_const_mul]; refine integral_mono (r1.mul_slow (by fun_prop)).integrable (by fun_prop) fun r => mul_le_mul_of_nonneg_right ?_ (by unfold gradSq; /-> r : Space  ⊢ 0 ≤ ∑ k, pd (unit k) w r ^ 2 -/ positivity)
    --> r : Space  ⊢ lc nT tw tF r ≤ th - eta
    simpa [b0,bc,lc] using boxes F (s := 0) (by omega) r
  have D : 0 ≤ ip (lc nT (fun k => 2*ta k*tw k) tF) (fun r => w r^2)+∫ r, (V1 r-2*Vw r-e1-dlt)*w r^2 := by
    rw [ip,← integral_add (r2.mul_slow (by fun_prop)).integrable (by fun_prop)]
    --> ⊢ 0 ≤ ∫ (a : Space), lc nT (fun k => 2 * ta k * tw k) tF a * w a ^ 2 + (V1 a - 2 * Vw a - e1 - dlt) * w a ^ 2
    refine integral_nonneg fun r => ?_
    --> r : Space
    --> ⊢ 0 r ≤ lc nT (fun k => 2 * ta k * tw k) tF r * w r ^ 2 + (V1 r - 2 * Vw r - e1 - dlt) * w r ^ 2
    have e {n} (hn : n ≤ nT) (c : ℕ → ℝ) : ∑ k ∈ range nT, (if k < n then c k else 0)*tF k r = lc n c tF r := by
      simp only [ite_mul,zero_mul,← sum_filter,lc]; congr 1; ext; simp; /-> ⊢ a✝ < n → a✝ < nT -/ omega
    have := boxes F (s := 1) (by omega) r
    --> this : 0 ≤ b0 1 + lc nT (bc 1) tF r
    simp only [b0,bc,lc,one_ne_zero,if_false,add_mul,sub_mul,sum_add_distrib,sum_sub_distrib,mul_assoc (2:ℝ) (ite _ _ _),← mul_sum] at this
    --> this : 0 ≤ -e1 - dlt + (∑ x ∈ range nT, 2 * ta x * tw x * tF x r + ∑ x ∈ range nT, (if x < nV then cv x else 0) * tF x r - 2 * ∑ i ∈ range nT, (if i < nW then cw i else 0) * tF i r)
    rw [e F.okV.2.1,e (F.okV.1.trans F.okV.2.1)] at this
    --> this : 0 ≤ -e1 - dlt + (∑ x ∈ range nT, 2 * ta x * tw x * tF x r + lc nV cv tF r - 2 * lc nW cw tF r)
    simp only [Pi.zero_apply,← add_mul]; refine mul_nonneg ?_ (sq_nonneg _)
    --> ⊢ 0 ≤ lc nT (fun k => 2 * ta k * tw k) tF r + (V1 r - 2 * Vw r - e1 - dlt)
    rw [lc]; unfold V1 Vw; /-> ⊢ 0 ≤ ∑ i ∈ range nT, 2 * ta i * tw i * tF i r + (lc nV cv tF r - 2 * lc nW cw tF r - e1 - dlt) -/ linarith
  rw [bil_ip.l tR (by fun_prop)] at C D
  --> C : ∑ i ∈ range nT, tw i * ip (tF i) (gradSq w) ≤ (th - eta) * ∫ (r : Space), gradSq w r
  --> D : 0 ≤ (∑ i ∈ range nT, 2 * ta i * tw i * ip (tF i) fun r => w r ^ 2) + …
  have e (k) : tw k*(2*ta k*(∫ r, tF k r*w r^2)-2*ta k/p32 (π/ta k)*ip (tF k) w^2) = 2*ta k*tw k*ip (tF k) (fun r => w r^2)-tf k*ip (tF k) w^2 := by unfold tf ip; /-> ⊢ tw k * (… - 2 * ta k / p32 (π / ta k) * (∫ (r : Space), tF k r * w r) ^ 2) = (2 * ta k * tw k * ∫ (r : Space), tF k r * (fun r => w r ^ 2) r) - 2 * ta k * tw k / p32 (π / ta k) * (∫ (r : Space), tF k r * w r) ^ 2 -/ ring
  simp only [e,sum_sub_distrib] at B; unfold ip at *; linarith
lemma pot3 (n c) (g h : Gs) : ∫ r, lc n c tF r*(g.f r*h.f r) = ∑ k ∈ range n, if c k = 0 then 0 else ap ovl (g.mul h) (tG k (c k)) := by
  simp only [← Gs.mul_f]; refine (bil_ip.l tR (Gs.rapid _)).trans (sc fun k _ => ?_)
  --> k : ℕ;  x✝ : k < n
  --> ⊢ c k * ip (tF k) (g.mul h).f = if c k = 0 then 0 else ap ovl (g.mul h) (tG k (c k))
  split_ifs with e
  --> e : c k = 0  ⊢ c k * ip (tF k) (g.mul h).f = 0
  · simp [e]
  --> e : ¬c k = 0  ⊢ c k * ip (tF k) (g.mul h).f = ap ovl (g.mul h) (tG k (c k))
  rw [← Gs.ov,ip_comm (g.mul h).f]; /-> ⊢ c k * ip (tF k) (g.mul h).f = ip (tG k (c k)).f (g.mul h).f -/ simp only [ip,tG_f,mul_assoc,integral_const_mul]
lemma gV_eq (i j) : ∫ r, V1 r*(gF i r*gF j r) = gV i j := by
  unfold gV gVr; split_ifs
  --> h✝ : j ≤ i
  --> ⊢ … = ∑ k ∈ range nV, if cv k = 0 then 0 else ovl (gpa i j) (gpx i j) (gpy i j) (gpz i j) (gpc i j) (ta k) (tx k) (ty k) (tz k) (cv k)
  · exact pot3 _ _ _ _
  --> h✝¹ : ¬j ≤ i;  h✝ : i ≤ j
  --> ⊢ … = ∑ k ∈ range nV, if cv k = 0 then 0 else ovl (gpa j i) (gpx j i) (gpy j i) (gpz j i) (gpc j i) (ta k) (tx k) (ty k) (tz k) (cv k)
  · simp only [mul_comm (gF i _)]; /-> ⊢ ∫ (r : Space), V1 r * (gF j r * gF i r) = … -/ exact pot3 _ _ _ _
  --> h✝¹ : ¬j ≤ i;  h✝ : ¬i ≤ j  ⊢ ∫ (r : Space), V1 r * (gF i r * gF j r) = 0
  · omega
lemma gW_eq (i j) : ∫ r, Vw r*(gF i r*gF j r) = gW i j := by
  unfold gW gWr; split_ifs
  --> h✝ : j ≤ i
  --> ⊢ … = ∑ k ∈ range nW, if cw k = 0 then 0 else ovl (gpa i j) (gpx i j) (gpy i j) (gpz i j) (gpc i j) (ta k) (tx k) (ty k) (tz k) (cw k)
  · exact pot3 _ _ _ _
  --> h✝¹ : ¬j ≤ i;  h✝ : i ≤ j
  --> ⊢ … = ∑ k ∈ range nW, if cw k = 0 then 0 else ovl (gpa j i) (gpx j i) (gpy j i) (gpz j i) (gpc j i) (ta k) (tx k) (ty k) (tz k) (cw k)
  · simp only [mul_comm (gF i _)]; /-> ⊢ ∫ (r : Space), Vw r * (gF j r * gF i r) = … -/ exact pot3 _ _ _ _
  --> h✝¹ : ¬j ≤ i;  h✝ : ¬i ≤ j  ⊢ ∫ (r : Space), Vw r * (gF i r * gF j r) = 0
  · omega
lemma tzV (F : Num.Facts) {k} (h : k < nV) : tz k = 0 := if_pos (h.trans_le F.okV.1)
def V2t (i j) := ∫ r, V1 r^2*(gF i r*gF j r)
lemma ov_le (g h : Gs) : |ap ovl g h| ≤ |h.c| *|g.c*p32 (π/g.a)| := by
  have := g.pos; have := h.pos
  --> this✝ : 0 < g.a;  this : 0 < h.a
  have e : exp (-(g.a*h.a/(g.a+h.a))*dsq g.x g.y g.z h.x h.y h.z) ≤ 1 := by simp [dsq]; /-> ⊢ 0 ≤ g.a * h.a / (g.a + h.a) * ((g.x - h.x) ^ 2 + (g.y - h.y) ^ 2 + (g.z - h.z) ^ 2) -/ positivity
  simp only [ap,ovl,mco,abs_mul,abs_exp,p32]
  --> ⊢ |g.c| * |h.c| * rexp (-(g.a * h.a / (g.a + h.a)) * dsq g.x g.y g.z h.x h.y h.z) * (|π / (g.a + h.a)| * |√(π / (g.a + h.a))|) ≤ |h.c| * (|g.c| * (|π / g.a| * |√(π / g.a)|))
  calc _ ≤ |g.c| *|h.c| *1*(|π/g.a| *|√(π/g.a)|) := by
        have : π/(g.a+h.a) ≤ π/g.a := by gcongr; /-> ⊢ g.a ≤ g.a + h.a -/ linarith
        exact mul_le_mul (by gcongr) (mul_le_mul (abs_le_abs_of_nonneg (by positivity) this) (abs_le_abs_of_nonneg (by positivity) (sqrt_le_sqrt this)) (by positivity) (by positivity)) (by positivity) (by positivity)
    _ = _ := by ring
lemma V2f_near (F : Num.Facts) (i j) : |V2t i j-V2f i j| ≤ (nV:ℝ)^2*1e-17 := by
  let v (k l) := (tG k (wt2 k l*cv k)).mul (tG l (cv l))
  let g := (gG i).mul (gG j)
  have a (r n) : lc n cv tF r^2 = ∑ k ∈ range n, ∑ l ∈ range (k+1), (v k l).f r := by
    induction n with
    --> ⊢ lc 0 cv tF r ^ 2 = ∑ k ∈ range 0, ∑ l ∈ range (k + 1), (v k l).f r
    | zero => simp [lc]
    | succ n ih =>
      --> ih : lc n cv tF r ^ 2 = ∑ k ∈ range n, ∑ l ∈ range (k + 1), (v k l).f r
      --> ⊢ lc (n + 1) cv tF r ^ 2 = ∑ k ∈ range (n + 1), ∑ l ∈ range (k + 1), (v k l).f r
      rw [sum_range_succ,← ih,sum_range_succ,sc (f := fun l => (v n l).f r) (g := fun l => 2*cv n*tF n r*(cv l*tF l r)) fun l hl => by simp [v,Gs.mul_f,tG_f,wt2,hl],← mul_sum]
      --> ⊢ lc (n + 1) cv tF r ^ 2 = lc n cv tF r ^ 2 + (2 * cv n * tF n r * ∑ i ∈ range n, cv i * tF i r + (v n n).f r)
      simp [lc,sum_range_succ,v,Gs.mul_f,tG_f,wt2,kd]; /-> ⊢ (∑ i ∈ range n, cv i * tF i r + cv n * tF n r) ^ 2 = (∑ i ∈ range n, cv i * tF i r) ^ 2 + (… + cv n * tF n r * (cv n * tF n r)) -/ ring
  have b : V2t i j = ∑ k ∈ range nV, ∑ l ∈ range (k+1), ap ovl g (v k l) := by
    simp only [V2t,V1,a,sum_mul]
    --> ⊢ ∫ (r : Space), ∑ x ∈ range nV, ∑ i_1 ∈ range (x + 1), (v x i_1).f r * (gF i r * gF j r) = …
    rw [integral_finset_sum _ fun _ _ => by fun_prop]; refine sc fun k _ => ?_
    --> k : ℕ;  x✝ : k < nV  ⊢ ∫ (a : Space), ∑ i_1 ∈ range (k + 1), (v k i_1).f a * (gF i a * gF j a) = …
    rw [integral_finset_sum _ fun _ _ => by fun_prop]; refine sc fun l _ => ?_
    --> l : ℕ;  x✝ : l < k + 1  ⊢ ∫ (a : Space), (v k l).f a * (gF i a * gF j a) = ap ovl g (v k l)
    rw [← Gs.ov,ip_comm]; /-> ⊢ ∫ (a : Space), (v k l).f a * (gF i a * gF j a) = ip (v k l).f g.f -/ simp only [ip,g,Gs.mul_f,gF]
  rw [b]; simp only [V2f,mul_sum,← sum_sub_distrib]
  --> ⊢ |∑ x ∈ range nV, ∑ x_1 ∈ range (x + 1), (ap ovl g (v x x_1) - gpc i j * p32 π * if vab x x_1 < 1e-17 / |gS i j| then 0 else VT1 (gcl i) (gcl j) x x_1 * rexp (VT2 (gcl i) (gcl j) x x_1 * ovg (-gpz i j ^ 2) (gpx i j - vvx x x_1) (gpy i j - vvy x x_1)))| ≤ ↑nV ^ 2 * 1e-17
  refine (abs_sum_le_sum_abs _ _).trans ((sl (g := fun _ => nV*1e-17) fun k hk => ?_).trans_eq (by simp; /-> ⊢ ↑nV * (↑nV * 1e-17) = ↑nV ^ 2 * 1e-17 -/ ring))
  --> k : ℕ;  hk : k < nV
  --> ⊢ |∑ x ∈ range (k + 1), (ap ovl g (v k x) - gpc i j * p32 π * if vab k x < 1e-17 / |gS i j| then 0 else VT1 (gcl i) (gcl j) k x * rexp (VT2 (gcl i) (gcl j) k x * ovg (-gpz i j ^ 2) (gpx i j - vvx k x) (gpy i j - vvy k x)))| ≤ ↑nV * 1e-17
  refine (abs_sum_le_sum_abs _ _).trans ((sl (g := fun _ => 1e-17) fun l hl => ?_).trans (by rw [sum_const,card_range,nsmul_eq_mul]; gcongr; /-> ⊢ k + 1 ≤ nV -/ omega))
  --> l : ℕ;  hl : l < k + 1
  --> ⊢ |ap ovl g (v k l) - gpc i j * p32 π * if vab k l < 1e-17 / |gS i j| then 0 else VT1 (gcl i) (gcl j) k l * rexp (VT2 (gcl i) (gcl j) k l * ovg (-gpz i j ^ 2) (gpx i j - vvx k l) (gpy i j - vvy k l))| ≤ 1e-17
  split_ifs with h
  --> h : vab k l < 1e-17 / |gS i j|  ⊢ |ap ovl g (v k l) - gpc i j * p32 π * 0| ≤ 1e-17
  · rw [mul_zero,sub_zero]; refine (ov_le _ _).trans ?_
    --> ⊢ |(v k l).c| * |g.c * p32 (π / g.a)| ≤ 1e-17
    exact mul_le_of_le_div₀ (by norm_num) (abs_nonneg _) h.le
  --> h : ¬vab k l < 1e-17 / |gS i j|
  --> ⊢ |ap ovl g (v k l) - gpc i j * p32 π * (VT1 (gcl i) (gcl j) k l * …)| ≤ 1e-17
  have z : (v k l).z = 0 := by simp [v,Gs.mul,tG,ctr,tzV F hk,tzV F (show l < nV by omega)]
  have e (g h : Gs) (z : h.z = 0) : ap ovl g h = g.c*p32 π*ovf g.a g.x g.y (-g.z^2) h.a h.x h.y h.c := by
    simp only [ap,ovl,mco,ovf,p32,dsq,z,Numerics.one,sqrt_div pi_pos.le,sqrt_div zero_le_one,sqrt_one]; /-> ⊢ g.c * h.c * rexp (-(g.a * h.a / (g.a + h.a)) * ((g.x - h.x) ^ 2 + (g.y - h.y) ^ 2 + (g.z - 0) ^ 2)) * (π / (g.a + h.a) * (√π / √(g.a + h.a))) = g.c * (π * √π) * (h.c * (1 / (g.a + h.a)) * (1 / √(g.a + h.a)) * rexp (h.a * g.a * (1 / (g.a + h.a)) * (-g.z ^ 2 - (g.x - h.x) * (g.x - h.x) - (g.y - h.y) * (g.y - h.y)))) -/ ring_nf
  rw [sub_eq_zero.2 (by exact e g _ z)]; /-> ⊢ |0| ≤ 1e-17 -/ norm_num
lemma V2_near (F : Num.Facts) (i) (hi : i < nG) (j) (hj : j < nG) : |V2t i j-V2 i j| ≤ (nV:ℝ)^2*1e-17 := by
  have A (i j) (h : i+j ≤ mir i+mir j) : |V2t i j-V2s i j| ≤ (nV:ℝ)^2*1e-17 := by
    unfold V2s; split_ifs <;> rw [V2r,if_pos (by omega)]
    --> h✝ : j ≤ i  ⊢ |V2t i j - V2f i j| ≤ ↑nV ^ 2 * 1e-17
    · exact V2f_near F _ _
    --> h✝ : ¬j ≤ i  ⊢ |V2t i j - V2f j i| ≤ ↑nV ^ 2 * 1e-17
    · simpa only [V2t,mul_comm (gF j _)] using V2f_near F j i
  have M := F.okM.2.2
  --> M : ∀ i < nG, mir i < nG ∧ mir (mir i) = i ∧ ga0 (mir i) = ga0 i ∧ gx (mir i) = gx i ∧ gy (mir i) = gy i ∧ gz (mir i) = -gz i ∧ gc (mir i) = gc i
  unfold V2; split_ifs with h
  --> h : i + j ≤ mir i + mir j  ⊢ |V2t i j - V2s i j| ≤ ↑nV ^ 2 * 1e-17
  · exact A _ _ h
  --> h : ¬i + j ≤ mir i + mir j  ⊢ |V2t i j - V2s (mir i) (mir j)| ≤ ↑nV ^ 2 * 1e-17
  have e (i) (hi : i < nG) (r) : gF (mir i) r = gF i (mz r) := by
    obtain ⟨-,-,a,b,c,d,e⟩ := M i hi
    --> a : ga0 (mir i) = ga0 i;  b : gx (mir i) = gx i;  c : gy (mir i) = gy i;  d : gz (mir i) = -gz i
    --> e : gc (mir i) = gc i
    unfold gF; rw [← Gs.m1]; /-> ⊢ (gG (mir i)).f r = ((gG i).m 1).f r -/ simp [gG,Gs.m,ga,a,b,c,d,e]
  have v (r) : V1 (mz r) = V1 r := sc fun k hk => by simp [tF,Gs.eq,tG,tzV F hk,mz]
  have : V2t i j = V2t (mir i) (mir j) := by rw [V2t,← mz_int]; /-> ⊢ ∫ (r : Space), V1 (mz r) ^ 2 * (gF i (mz r) * gF j (mz r)) = V2t (mir i) (mir j) -/ simp only [V2t,e i hi,e j hj,v]
  rw [this]; /-> ⊢ |V2t (mir i) (mir j) - V2s (mir i) (mir j)| ≤ ↑nV ^ 2 * 1e-17 -/ exact A _ _ (by rw [(M i hi).2.1,(M j hj).2.1]; /-> ⊢ mir i + mir j ≤ i + j -/ omega)
def HH (f : Fn) (r) := V1 r*f r-th*lap f r
lemma Nice.H {f} (h : Nice f) : Rapid (HH f) := (V1R.mul_slow h.t.slow).sub (h.l.const_mul _)
lemma gH_eq (i j) : ip (HH (gF i)) (gF j) = gH i j := by
  have := (gN i).l
  --> this : Rapid (lap (gF i))
  rw [gH,← gV_eq,show gT i j = ip (lap (gF i)) (gF j) from (Gs.ov1 (gG i) (gG j)).symm]
  --> ⊢ ip (HH (gF i)) (gF j) = (∫ (r : Space), V1 r * (gF i r * gF j r)) - th * ip (lap (gF i)) (gF j)
  unfold ip HH; generalize lap (gF i) = a at *
  --> a : Space → ℝ;  this : Rapid a
  --> ⊢ ∫ (r : Space), (V1 r * gF i r - th * a r) * gF j r = … - th * ∫ (r : Space), a r * gF j r
  rw [← integral_const_mul,← integral_sub (by fun_prop) (by fun_prop)]; congr 1; ext; /-> x✝ : Space  ⊢ (V1 x✝ * gF i x✝ - th * a x✝) * gF j x✝ = V1 x✝ * (gF i x✝ * gF j x✝) - th * (a x✝ * gF j x✝) -/ ring
lemma gB_eq (i j) : ip (HH (gF i)) (HH (gF j)) = gB i j+(V2t i j-V2 i j) := by
  have L (i j) : gL i j = ∫ r, V1 r*(lap (gF i) r*gF j r) := by
    refine ((bil_ip.l tR ((gN i).l.mul_slow (gR j).slow)).trans (sc fun k _ => ?_)).symm
    --> k : ℕ;  x✝ : k < nV
    --> ⊢ (cv k * ip (tF k) fun x => lap (gF i) x * gF j x) = ovl1 (ga i) (gx i) (gy i) (gz i) (gc i) (gva j k) (gvx j k) (gvy j k) (gvz j k) (gvc j k)
    refine Eq.trans ?_ (Gs.ov1 (gG i) ((gG j).mul (tG k (cv k))))
    --> ⊢ (cv k * ip (tF k) fun x => lap (gF i) x * gF j x) = ip (lap (gG i).f) ((gG j).mul (tG k (cv k))).f
    simp only [ip,← integral_const_mul,Gs.mul_f,tG_f,gF]; congr 1; ext; /-> x✝ : Space  ⊢ cv k * (tF k x✝ * (lap (gG i).f x✝ * (gG j).f x✝)) = lap (gG i).f x✝ * ((gG j).f x✝ * (cv k * tF k x✝)) -/ ring
  have : gB i j = th^2*ip (lap (gF i)) (lap (gF j))-th*(gL i j+gL j i)+V2 i j := by unfold gF; rw [Gs.ov2]; /-> ⊢ gB i j = th ^ 2 * ap ovl2 (gG i) (gG j) - th * (gL i j + gL j i) + V2 i j -/ rfl
  rw [this,add_add_sub_cancel,L,L]
  --> ⊢ ip (HH (gF i)) (HH (gF j)) = th ^ 2 * ip (lap (gF i)) (lap (gF j)) - th * ((∫ (r : Space), V1 r * (lap (gF i) r * gF j r)) + ∫ (r : Space), V1 r * (lap (gF j) r * gF i r)) + V2t i j
  have a := (gN i).l; have b := (gN j).l
  --> a : Rapid (lap (gF i));  b : Rapid (lap (gF j))
  unfold ip HH V2t; generalize lap (gF i) = u at *; generalize lap (gF j) = v at *
  --> u : Space → ℝ;  a : Rapid u;  v : Space → ℝ;  b : Rapid v
  --> this : gB i j = th ^ 2 * ip u v - th * (gL i j + gL j i) + V2 i j
  --> ⊢ ∫ (r : Space), (V1 r * gF i r - th * u r) * (V1 r * gF j r - th * v r) = (th ^ 2 * ∫ (r : Space), u r * v r) - th * ((∫ (r : Space), V1 r * (u r * gF j r)) + ∫ (r : Space), V1 r * (v r * gF i r)) + ∫ (r : Space), V1 r ^ 2 * (gF i r * gF j r)
  simp (disch := fun_prop) only [← integral_const_mul,← integral_sub,← integral_add]; congr 1; ext; /-> x✝ : Space  ⊢ (V1 x✝ * gF i x✝ - th * u x✝) * (V1 x✝ * gF j x✝ - th * v x✝) = th ^ 2 * (u x✝ * v x✝) - th * (V1 x✝ * (u x✝ * gF j x✝) + V1 x✝ * (v x✝ * gF i x✝)) + V1 x✝ ^ 2 * (gF i x✝ * gF j x✝) -/ ring
lemma oneBody (F : Num.Facts) {u : Fn} (hu : Test u) : e1*(∫ r, u r^2)+quad Ln ht (fun p => ip (YY p) u) ≤ th*(∫ r, gradSq u r)+∫ r, (V1 r-Vw r)*u r^2 := by
  set m := fun p => ip (YY p) u
  --> ⊢ (e1 * ∫ (r : Space), u r ^ 2) + quad Ln ht m ≤ …
  have nu : Nice u := ⟨hu.trial,hu.differentiable,fun k => (hu.pd _).trial,fun k => (hu.pd _).differentiable⟩
  have H : 0 ≤ quad _ _ m := F.okH m
  --> H : 0 ≤ quad nY2 (fun i j => ∑ k ∈ range nG, Ph k i * AP k j + 2 * ∑ k ∈ range nG, Ph k i * XZ k j - 1 / dlt * ∑ k ∈ range nG, Zz k i * SZ k j + 2 * Kz i j - ∑ k ∈ range nY2, Em k i * FE k j - if i < Ln ∧ j < Ln then ht i j else 0) m
  simp only [quad_sub,quad_add,quad_mul,qtr] at H
  --> H : 0 ≤ dot nG (mv nY2 Ph m) (mv nY2 AP m) + 2 * dot nG (mv nY2 Ph m) (mv nY2 XZ m) - 1 / dlt * dot nG (mv nY2 Zz m) (mv nY2 SZ m) + 2 * quad nY2 Kz m - dot nY2 (mv nY2 Em m) (mv nY2 FE m) - quad nY2 (fun i j => …) m
  unfold AP XZ SZ FE at H; simp only [mv_mul] at H
  --> H : 0 ≤ dot nG (mv nY2 Ph m) (mv nG gA (mv nY2 Ph m)) + 2 * dot nG (mv nY2 Ph m) (mv nG gX (mv nY2 Zz m)) - 1 / dlt * dot nG (mv nY2 Zz m) (mv nG gS (mv nY2 Zz m)) + 2 * quad nY2 Kz m - dot nY2 (mv nY2 Em m) (mv nY2 F2 (mv nY2 Em m)) - …
  set c := mv nY2 Ph m; set d := mv nY2 Zz m
  let f := lc nG c gF; let z := lc nG d gF
  have nf : Nice f := nlc gN
  have rf := nf.t.rapid; have rz : Rapid z := rlc gR; have ru := hu.rapid
  --> rf : Rapid f;  ru : Rapid u
  let w (r) := u r-f r
  have pw (k) : pd (unit k) w = fun r => pd (unit k) u r-pd (unit k) f r := funext fun r => pd_sub (nu.d r) (nf.d r)
  have nw : Nice w := ⟨nu.t.sub nf.t,nu.d.sub nf.d,fun k => pw k ▸ (nu.t1 k).sub (nf.t1 k),fun k => pw k ▸ (nu.d1 k).fun_sub (nf.d1 k)⟩
  have lw (r) : lap w r = lap u r-lap f r := by simp only [lap,pw,pd_sub (nu.d1 _ r) (nf.d1 _ r),sum_sub_distrib]
  have S (i j) : ip (gF i) (gF j) = gS i j := Gs.ov _ _
  have Hf : HH f = lc nG c fun i => HH (gF i) := by
    ext r; simp only [HH,f,lap_lc gN,lc,mul_sum,← sum_sub_distrib]; /-> r : Space  ⊢ ∑ x ∈ range nG, (V1 r * (c x * gF x r) - th * (c x * lap (gF x) r)) = ∑ i ∈ range nG, c i * (V1 r * gF i r - th * lap (gF i) r) -/ exact sc fun _ _ => by ring
  have rH (i) := (gN i).H
  --> rH : ∀ (i : ℕ), Rapid (HH (gF i))
  have h1 : quad nY2 (fun i j => if i < Ln ∧ j < Ln then ht i j else 0) m = quad Ln ht m := by
    obtain ⟨k,hk⟩ := Nat.exists_eq_add_of_le F.okM.1
    --> k : ℕ;  hk : nY2 = Ln + k
    simp [hk,quad,sum_range_add]; /-> ⊢ (∑ x ∈ range Ln, ∑ x_1 ∈ range Ln, if x < Ln ∧ x_1 < Ln then m x * ht x x_1 * m x_1 else 0) = ∑ i ∈ range Ln, ∑ j ∈ range Ln, m i * ht i j * m j -/ exact sc fun i hi => sc fun j hj => by simp [hi,hj]
  have em (p) (hp : p < nY2) : mv nY2 Em m p = ip (YY p) w := by
    have a : ip (YY p) f = mv nY2 (fun i j => ∑ k ∈ range nG, Yc i k*SP k j) m p := by
      rw [mv_mul]; unfold SP; rw [mv_mul]; /-> ⊢ ip (YY p) f = mv nG Yc (mv nG gS (mv nY2 Ph m)) p -/ exact bil_ip.d gR gR S
    simp only [mv,Em,sub_mul,sum_sub_distrib,kd_sum hp] at a ⊢
    --> a : ip (YY p) f = ∑ x ∈ range nY2, (∑ k ∈ range nG, Yc p k * SP k x) * m x
    --> ⊢ m p - ∑ x ∈ range nY2, (∑ k ∈ range nG, Yc p k * SP k x) * m x = ip (YY p) w
    rw [← a]; simp only [m,ip,w,mul_sub]; /-> ⊢ (∫ (r : Space), YY p r * u r) - ∫ (r : Space), YY p r * f r = ∫ (r : Space), YY p r * u r - YY p r * f r -/ exact (integral_sub (by fun_prop) ((YR p).mul_slow rf.slow).integrable).symm
  have h2 : dot nY2 (mv nY2 Em m) (mv nY2 F2 (mv nY2 Em m)) = quad nY2 F2 fun p => ip (YY p) w := by
    rw [← qdot]; /-> ⊢ quad nY2 F2 (mv nY2 Em m) = quad nY2 F2 fun p => ip (YY p) w -/ exact sc fun i hi => sc fun j hj => by rw [em i hi,em j hj]
  have h3 : ip z u = quad nY2 Kz m+e1*ip f u := by
    have a (i) : d i = mv nY2 (fun i k => Yc k i) (mv nY2 Kz m) i+e1*c i := by
      rw [← mv_mul]; /-> ⊢ d i = mv nY2 (fun i j => ∑ k ∈ range nY2, Yc k i * Kz k j) m i + e1 * c i -/ simp only [d,c,mv,Zz,add_mul,sum_add_distrib,mul_sum,mul_assoc]
    rw [bil_ip.l gR ru,bil_ip.l gR ru,qdot]; simp only [a]; generalize mv nY2 Kz m = y
    --> y : ℕ → ℝ
    --> ⊢ ∑ x ∈ range nG, (mv nY2 (fun i k => Yc k i) y x + e1 * c x) * ip (gF x) u = dot nY2 m y + e1 * ∑ i ∈ range nG, c i * ip (gF i) u
    simp only [dot,m,YY,bil_ip.l gR ru,mv,add_mul,sum_add_distrib,mul_sum,sum_mul,mul_assoc]
    --> ⊢ ∑ x ∈ range nG, ∑ x_1 ∈ range nY2, Yc x_1 x * (y x_1 * ip (gF x) u) + ∑ x ∈ range nG, e1 * (c x * ip (gF x) u) = ∑ x ∈ range nY2, ∑ x_1 ∈ range nG, Yc x x_1 * (ip (gF x_1) u * y x) + ∑ i ∈ range nG, e1 * (c i * ip (gF i) u)
    rw [sum_comm]; congr! 3; /-> x✝¹ : ℕ;  a✝¹ : x✝¹ ∈ range nY2;  x✝ : ℕ;  a✝ : x✝ ∈ range nG  ⊢ Yc x✝¹ x✝ * (y x✝¹ * ip (gF x✝) u) = Yc x✝¹ x✝ * (ip (gF x✝) u * y x✝¹) -/ ring
  have h4 : dot nG c (mv nG gX d) = 1/dlt*ip (HH f) z-ip f z := by
    rw [Hf,bil_ip.d rH gR gH_eq,bil_ip.d gR gR S]; simp only [dot,mv,gX,mul_sum,← sum_sub_distrib]; congr! 2; /-> x✝¹ : ℕ;  a✝¹ : x✝¹ ∈ range nG;  x✝ : ℕ;  a✝ : x✝ ∈ range nG  ⊢ c x✝¹ * ((1 / dlt * gH x✝¹ x✝ - gS x✝¹ x✝) * d x✝) = 1 / dlt * (c x✝¹ * (gH x✝¹ x✝ * d x✝)) - c x✝¹ * (gS x✝¹ x✝ * d x✝) -/ ring
  have hd := F.okA.2.1
  --> hd : 0 < dlt
  have h5 : dot nG c (mv nG gA c) ≤ ip (HH f) f-2*(∫ r, Vw r*(f r*f r))+e1*ip f f-1/dlt*ip (HH f) (HH f) := by
    rw [Hf,bil_ip.d rH gR gH_eq,bil_ip.d gR gR S,bil_ip.d rH rH gB_eq,(bil_w VwR.weight).d gR gR gW_eq]
    --> ⊢ dot nG c (mv nG gA c) ≤ dot nG c (mv nG gH c) - 2 * dot nG c (mv nG gW c) + e1 * dot nG c (mv nG gS c) - 1 / dlt * dot nG c (mv nG (fun i j => gB i j + (V2t i j - V2 i j)) c)
    simp only [← qdot]; unfold gA; rw [quad_sub,quad_add,quad_sub,quad_mul,quad_mul,quad_mul,quad_add,quad_mul]
    --> ⊢ quad nG gH c - 2 * quad nG gW c + e1 * quad nG gS c - 1 / dlt * (quad nG gB c + ↑nG * (↑nV ^ 2 * 1e-17) * quad nG kd c) ≤ quad nG gH c - 2 * quad nG gW c + e1 * quad nG gS c - 1 / dlt * quad nG … c
    gcongr; /-> ⊢ quad nG (fun i j => gB i j + (V2t i j - V2 i j)) c ≤ quad nG gB c + ↑nG * (↑nV ^ 2 * 1e-17) * quad nG kd c -/ exact quad_near (fun i hi j hj => by rw [add_sub_cancel_left]; exact V2_near F i hi j hj) c
  rw [h1,h2,h4] at H
  --> H : 0 ≤ (dot nG c (mv nG gA c) + 2 * (1 / dlt * ip (HH f) z - ip f z) - 1 / dlt * dot nG d (mv nG gS d) + 2 * quad nY2 Kz m - quad nY2 F2 fun p => ip (YY p) w) - quad Ln ht m
  have C := crude F nw
  --> C : (-quad nY2 F2 fun p => ip (YY p) w) ≤ (th * ∫ (r : Space), gradSq w r) + ∫ (r : Space), (V1 r - 2 * Vw r - e1 - dlt) * w r ^ 2
  have sy := congrArg (th*·) (nu.sym nf)
  --> sy : th * ip (lap u) f = th * ip (lap f) u
  rw [nw.kin] at C; rw [nu.kin]
  --> C : (-quad nY2 F2 fun p => ip (YY p) w) ≤ th * -ip (lap w) w + …
  --> ⊢ (e1 * ∫ (r : Space), u r ^ 2) + quad Ln ht m ≤ th * -ip (lap u) u + ∫ (r : Space), (V1 r - Vw r) * u r ^ 2
  have K : ip (HH f) f-2*(∫ r, Vw r*(f r*f r))+e1*ip f f-1/dlt*ip (HH f) (HH f)+2*(1/dlt*ip (HH f) z-ip f z)-1/dlt*ip z z+2*(ip z u-e1*ip f u)+((∫ r, (V1 r-2*Vw r-e1-dlt)*w r^2)-th*ip (lap w) w)+th*(ip (lap f) u-ip (lap u) f) ≤ (∫ r, (V1 r-Vw r)*u r^2)-th*ip (lap u) u-e1*∫ r, u r^2 := by
    simp only [ip,lw,HH]; simp only [w]
    have a := nu.l; have b := nf.l
    --> a : Rapid (lap u);  b : Rapid (lap f)  ⊢ (long)
    generalize lap u = U at a ⊢; generalize lap f = G at b ⊢
    --> U : Space → ℝ;  a : Rapid U;  G : Space → ℝ;  b : Rapid G  ⊢ (long)
    generalize f = f' at rf ⊢; generalize z = z' at rz ⊢
    --> f' : Space → ℝ;  rf : Rapid f';  z' : Space → ℝ;  rz : Rapid z'  ⊢ (long)
    simp (disch := fun_prop (maxSteps := 1000000)) only [← integral_const_mul,← integral_sub,← integral_add]
    refine integral_mono (by fun_prop) (by fun_prop) fun r => ?_
    --> r : Space  ⊢ (long)
    have v : 0 ≤ Vw r := sum_nonneg fun k hk => mul_nonneg (F.okV.2.2.1 k (mem_range.1 hk)).2.2 (tF_pos _ _).le
    refine sub_nonneg.1 (le_of_le_of_eq (b := Vw r*(u r-2*f' r)^2+(V1 r*f' r-th*G r-z' r+dlt*(u r-f' r))^2/dlt) (by positivity) ?_)
    field_simp; ring
  rw [← bil_ip.d gR gR S] at H
  --> H : 0 ≤ (… - 1 / dlt * ip (lc nG d gF) (lc nG d gF) + 2 * quad nY2 Kz m - quad nY2 F2 fun p => ip (YY p) w) - quad Ln ht m
  linarith
end Z
end
end

-- Module On
section
noncomputable section
namespace Z
open QM Numerics Finset Real
open MeasureTheory
def NP (a : ℕ) : Space := !₂[nX a,nY a,0]
lemma tri {n} (f : Fin n → Fin n → ℝ) (h : ∀ i j, f i j = f j i) : ∑ i, ∑ j, f i j = ∑ i, f i i+2*∑ i, ∑ j ∈ Iio i, f i j := …  -- left out, as it's much like another proof
lemma p32p {x : ℝ} (h : 0 < x) : 0 < p32 (π/x) := by unfold p32; positivity
lemma onsager (F : Num.Facts) {k} (hk : k < nK) (x : Config 15) : ∑ i, ∑ a ∈ range 6, ∑ j ∈ range nJ, qq k a j*exp (-aV j*‖x i-NP a‖^2)-ons k ≤ ∑ i, ∑ j ∈ Iio i, exp (-kt k*‖x i-x j‖^2) := by
  have t := ktp k
  --> t : 0 < kt k
  have op (i) : 0 < oa k i := by
    unfold oa; split_ifs with c; /-> c : aV (i % nJ) < 2 * kt k  ⊢ 0 < 2 * kt k * aV (i % nJ) / (2 * kt k - aV (i % nJ)) -/ exacts [div_pos (by have := aVp (i%nJ); positivity) (by linarith),by norm_num]
  let O (i : ℕ) : Gs := ⟨oa k i,nX (i/nJ),nY (i/nJ),0,oc k i,op i⟩
  let g (i : Fin 15) : Gs := ⟨2*kt k,x i 0,x i 1,x i 2,1,by positivity⟩
  let A := p32 (π/(2*kt k+2*kt k))
  have Ap : 0 < A := p32p (by positivity)
  have gg (i j) : ip (g i).f (g j).f = A*exp (-kt k*‖x i-x j‖^2) := by
    rw [Gs.ov]; simp only [ap,ovl,mco,g,show 2*kt k*(2*kt k)/(2*kt k+2*kt k) = kt k by field_simp; ring]; rw [mul_comm]; /-> ⊢ p32 (π / (2 * kt k + 2 * kt k)) * (1 * 1 * rexp (-kt k * dsq ((x i).ofLp 0) ((x i).ofLp 1) ((x i).ofLp 2) ((x j).ofLp 0) ((x j).ofLp 1) ((x j).ofLp 2))) = A * rexp (-kt k * ‖x i - x j‖ ^ 2) -/ simp [A,nsq,dsq]
  have go (i) : ∑ l ∈ range (6*nJ), ip (g i).f (O l).f = ∑ a ∈ range 6, ∑ j ∈ range nJ, qq k a j*exp (-aV j*‖x i-NP a‖^2) := by
    rw [← sum_range_div_mod]; refine sc fun l hl => ?_
    --> l : ℕ;  hl : l < 6 * nJ
    --> ⊢ ip (g i).f (O l).f = qq k (l / nJ) (l % nJ) * rexp (-aV (l % nJ) * ‖x i - NP (l / nJ)‖ ^ 2)
    rw [Gs.ov]; simp only [ap,ovl,mco,g,O,oc]
    --> ⊢ 1 * (qq k (l / nJ) (l % nJ) / p32 (π / (2 * kt k + oa k l))) * rexp (-(2 * kt k * oa k l / (2 * kt k + oa k l)) * dsq ((x i).ofLp 0) ((x i).ofLp 1) ((x i).ofLp 2) (nX (l / nJ)) (nY (l / nJ)) 0) * p32 (π / (2 * kt k + oa k l)) = …
    rcases F.okV.2.2.2.1 k hk l hl with c|c
    swap; /-> c : qq k (l / nJ) (l % nJ) = 0 -/ simp [c]
    --> c : aV (l % nJ) < 2 * kt k
    have o := op l
    --> o : 0 < oa k l
    have : 2*kt k*oa k l/(2*kt k+oa k l) = aV (l%nJ) := by
      rw [div_eq_iff (by positivity),oa,if_pos c]; have := (sub_pos.2 c).ne'; field_simp; /-> this : 2 * kt k - aV (l % nJ) ≠ 0  ⊢ 2 * kt k * aV (l % nJ) = aV (l % nJ) * (2 * kt k - aV (l % nJ) + aV (l % nJ)) -/ ring
    have p := p32p (x := 2*kt k+oa k l) (by positivity)
    --> p : 0 < p32 (π / (2 * kt k + oa k l))
    rw [this,one_mul,mul_right_comm,div_mul_cancel₀ _ p.ne']; /-> ⊢ qq k (l / nJ) (l % nJ) * rexp (-aV (l % nJ) * …) = … -/ simp [nsq,dsq,NP]
  let G : Fin 15 ⊕ ℕ → Gs := Sum.elim g O
  let c : Fin 15 ⊕ ℕ → ℝ := Sum.elim (fun _ => 1) fun _ => -A
  let s := (univ : Finset (Fin 15)).disjSum (range (6*nJ))
  have h : 0 ≤ ∑ i ∈ s, ∑ j ∈ s, c i*ip (G i).f (G j).f*c j := by
    unfold ip; rw [← integral_sum_mul_sum _ _ _ _ (fun _ _ _ _ => by fun_prop)]; /-> ⊢ 0 ≤ ∫ (x : Space), (∑ i ∈ s, c i * (G i).f x) * ∑ j ∈ s, c j * (G j).f x -/ exact integral_nonneg fun _ => mul_self_nonneg _
  simp only [s,c,G,sum_disjSum,Sum.elim_inl,Sum.elim_inr,one_mul,mul_one,sum_add_distrib,← sum_mul,← mul_sum,ip_comm (O _).f (g _).f] at h
  --> h : 0 ≤ ∑ x, ∑ i, ip (g x).f (g i).f + -A * ∑ i ∈ range (6 * nJ), ∑ i_1, ip (g i_1).f (O i).f + (∑ x, ∑ i ∈ range (6 * nJ), ip (g x).f (O i).f + -A * ∑ i ∈ range (6 * nJ), ∑ i_1 ∈ range (6 * nJ), ip (O i).f (O i_1).f) * -A
  rw [sum_comm (s := range _) (t := univ)] at h; simp only [gg,go,← mul_sum] at h
  --> h : 0 ≤ A * ∑ i, ∑ i_1, rexp (-kt k * ‖x i - x i_1‖ ^ 2) + -A * ∑ x_1, ∑ a ∈ range 6, ∑ j ∈ range nJ, qq k a j * rexp (-aV j * ‖x x_1 - NP a‖ ^ 2) + (∑ x_1, ∑ a ∈ range 6, ∑ j ∈ range nJ, qq k a j * rexp (-aV j * ‖x x_1 - NP a‖ ^ 2) + …) * -A
  rw [tri _ (fun i j => by rw [norm_sub_rev])] at h
  --> h : 0 ≤ A * (∑ i, rexp (-kt k * ‖x i - x i‖ ^ 2) + 2 * ∑ i, ∑ j < i, rexp (-kt k * ‖x i - x j‖ ^ 2)) + … + …
  have o : ons k = (15+A*∑ i ∈ range (6*nJ), ∑ j ∈ range (6*nJ), ip (O i).f (O j).f)/2 := by simp only [Gs.ov]; /-> ⊢ ons k = (15 + A * ∑ x ∈ range (6 * nJ), ∑ x_1 ∈ range (6 * nJ), ap ovl (O x) (O x_1)) / 2 -/ rfl
  rw [show ∑ i : Fin 15, exp (-kt k*‖x i-x i‖^2) = 15 by simp] at h
  --> h : 0 ≤ A * (15 + …) + … + …
  rw [o]; apply le_of_mul_le_mul_left _ Ap; /-> ⊢ A * (… - (15 + A * ∑ i ∈ range (6 * nJ), ∑ j ∈ range (6 * nJ), ip (O i).f (O j).f) / 2) ≤ A * … -/ linarith
def v0 (y : Space) := V1 y-Vw y-epsH*∑ a ∈ range 5, nZ a*(1/‖y-NP a‖^2)
@[fun_prop] lemma V1R' : Rapid V1 := rlc fun _ => Gs.rapid _
@[fun_prop] lemma VwR' : Rapid Vw := rlc fun _ => Gs.rapid _
@[fun_prop] lemma v0W : Weight v0 := by unfold v0; /-> ⊢ Weight fun y => V1 y - Vw y - epsH * ∑ a ∈ range 5, nZ a * (1 / ‖y - NP a‖ ^ 2) -/ fun_prop
lemma nZp (a) : 0 ≤ nZ a := by unfold nZ; split_ifs <;> norm_num
lemma nZs : ∑ a ∈ range 5, nZ a = 16 := by norm_num [sum_range_succ,nZ]
lemma v0_le (F : Num.Facts) {y} (h : ∀ a, y ≠ NP a) : v0 y-16*cC0 ≤ ∑ k ∈ range nK, kk k*∑ a ∈ range 6, ∑ j ∈ range nJ, qq k a j*exp (-aV j*‖y-NP a‖^2)-∑ a ∈ range 5, nZ a/‖y-NP a‖ := by
  obtain ⟨h1,-,h2,-,h3⟩ := F.okV
  --> h1 : nV ≤ nW;  h2 : ∀ k < nW, tA k < 6 ∧ tJ k < nJ ∧ 0 ≤ cw k
  --> h3 : ∀ a < 6, ∀ j < nJ, ∑ k ∈ range nV, kd (tA k) a * kd (tJ k) j * cv k - ∑ k ∈ range nW, kd (tA k) a * kd (tJ k) j * cw k ≤ ∑ k ∈ range nK, kk k * qq k a j - nZ a * cC j
  let E (a j : ℕ) := exp (-aV j*‖y-NP a‖^2)
  have A (n) (hn : n ≤ nW) (c : ℕ → ℝ) : ∑ a ∈ range 6, ∑ j ∈ range nJ, (∑ k ∈ range n, kd (tA k) a*kd (tJ k) j*c k)*E a j = lc n c tF y := by
    simp only [sum_mul,sum_comm (s := range nJ) (t := range n)]; rw [sum_comm]; refine sc fun k hk => ?_
    --> k : ℕ;  hk : k < n
    --> ⊢ ∑ x ∈ range 6, ∑ x_1 ∈ range nJ, kd (tA k) x * kd (tJ k) x_1 * c k * E x x_1 = c k * tF k y
    have l := hk.trans_le hn
    --> l : k < nW
    simp only [mul_assoc,← mul_sum,kd_sum (h2 k l).1,kd_sum (h2 k l).2.1]; /-> ⊢ c k * E (tA k) (tJ k) = c k * tF k y -/ simp [E,tF,tG,Gs.f,Gs.P,ta,tx,ty,tz,l,NP]
  have a := sl fun a ha => sl fun j hj => mul_le_mul_of_nonneg_right (h3 a ha j hj) (show 0 ≤ E a j from (exp_pos _).le)
  --> a : ∑ i ∈ range 6, ∑ i_1 ∈ range nJ, (∑ k ∈ range nV, kd (tA k) i * kd (tJ k) i_1 * cv k - ∑ k ∈ range nW, kd (tA k) i * kd (tJ k) i_1 * cw k) * E i i_1 ≤ ∑ i ∈ range 6, ∑ i_1 ∈ range nJ, (∑ k ∈ range nK, kk k * qq k i i_1 - nZ i * cC i_1) * E i i_1
  simp only [sub_mul,sum_sub_distrib,A _ h1,A _ le_rfl] at a
  --> a : lc nV cv tF y - lc nW cw tF y ≤ ∑ x ∈ range 6, ∑ x_1 ∈ range nJ, (∑ k ∈ range nK, kk k * qq k x x_1) * E x x_1 - ∑ x ∈ range 6, ∑ x_1 ∈ range nJ, nZ x * cC x_1 * E x x_1
  simp only [sum_mul,sum_comm (s := range nJ) (t := range nK)] at a; rw [sum_comm (t := range nK)] at a
  --> a : lc nV cv tF y - lc nW cw tF y ≤ ∑ y ∈ range nK, ∑ x ∈ range 6, ∑ x_1 ∈ range nJ, kk y * qq y x x_1 * E x x_1 - …
  simp only [mul_assoc,← mul_sum] at a; rw [sum_range_succ _ 5,show nZ 5 = 0 by simp [nZ]] at a
  --> a : lc nV cv tF y - lc nW cw tF y ≤ ∑ x ∈ range nK, kk x * ∑ i ∈ range 6, ∑ i_1 ∈ range nJ, qq x i i_1 * E i i_1 - (∑ x ∈ range 5, nZ x * ∑ i ∈ range nJ, cC i * E x i + 0 * ∑ i ∈ range nJ, cC i * E 5 i)
  have b : ∑ a ∈ range 5, nZ a/‖y-NP a‖ ≤ ∑ a ∈ range 5, (nZ a*cC0+epsH*(nZ a*(1/‖y-NP a‖^2))+nZ a*∑ j ∈ range nJ, cC j*E a j) := sl fun a _ => by
    --> a : ℕ;  x✝ : a < 5
    --> ⊢ nZ a / ‖y - NP a‖ ≤ nZ a * cC0 + epsH * (nZ a * (1 / ‖y - NP a‖ ^ 2)) + nZ a * ∑ j ∈ range nJ, cC j * E a j
    have := mul_le_mul_of_nonneg_left (coul_le F (norm_sub_pos_iff.2 (h a))) (nZp a); simp only [E]; /-> this : nZ a * (1 / ‖y - NP a‖) ≤ nZ a * (cC0 + epsH / ‖y - NP a‖ ^ 2 + ∑ j ∈ range nJ, cC j * rexp (-aV j * ‖y - NP a‖ ^ 2))  ⊢ nZ a / ‖y - NP a‖ ≤ … + nZ a * ∑ x ∈ range nJ, cC x * rexp (-aV x * ‖y - NP a‖ ^ 2) -/ linear_combination this
  simp only [sum_add_distrib,← mul_sum,← sum_mul,nZs] at b; simp only [E] at a b; unfold v0 V1 Vw; linarith
def Mol := molecule 15 9 (nucleiOf 5 nZ nP)
lemma NPe (a) : !₂[nP a 0,nP a 1,nP a 2] = NP a := by simp [nP,NP]
lemma enne : nuclearRepulsion (nucleiOf 5 nZ nP) = enn := nuclearRepulsion_nucleiOf
def cst := enn-240*cC0-105*flo-∑ k ∈ range nK, kk k*ons k
lemma pot_le (F : Num.Facts) : ∀ᵐ x : Config 15, cst+∑ i, v0 (x i)+∑ i, ∑ j ∈ Iio i, Wr ‖x i-x j‖ ≤ Mol.potential x := by
  have : ∀ᵐ x : Config 15, ∀ i a, x i ≠ NP a := ae_all_iff.2 fun i => ae_all_iff.2 fun a => ae_particle (p := (· ≠ NP a)) (Measure.ae_ne _ _) i
  filter_upwards [this] with x h
  --> x : Config 15;  h : ∀ (i : Fin 15) (a : ℕ), x i ≠ NP a
  have a := sum_le_sum (s := univ) fun i _ => v0_le F (h i)
  --> a : ∑ i, (v0 (x i) - 16 * cC0) ≤ ∑ i, (∑ k ∈ range nK, kk k * ∑ a ∈ range 6, ∑ j ∈ range nJ, qq k a j * rexp (-aV j * ‖x i - NP a‖ ^ 2) - ∑ a ∈ range 5, nZ a / ‖x i - NP a‖)
  have b := sl fun k hk => mul_le_mul_of_nonneg_left (onsager F hk x) (F.okU.2.2.1 k hk)
  --> b : ∑ i ∈ range nK, kk i * (∑ i_1, ∑ a ∈ range 6, ∑ j ∈ range nJ, qq i a j * rexp (-aV j * ‖x i_1 - NP a‖ ^ 2) - ons i) ≤ ∑ i ∈ range nK, kk i * ∑ i_1, ∑ j < i_1, rexp (-kt i * ‖x i_1 - x j‖ ^ 2)
  have sw (s : Finset (Fin 15)) (f : ℕ → Fin 15 → ℝ) : ∑ k ∈ range nK, kk k*∑ i ∈ s, f k i = ∑ i ∈ s, ∑ k ∈ range nK, kk k*f k i := by simp only [mul_sum]; /-> ⊢ ∑ x ∈ range nK, ∑ i ∈ s, kk x * f x i = ∑ i ∈ s, ∑ k ∈ range nK, kk k * f k i -/ exact sum_comm
  have c : ∑ i : Fin 15, ∑ j ∈ Iio i, flo = 105*flo := by simp only [sum_const,Fin.card_Iio,← sum_smul]; rw [show ∑ i : Fin 15, i.val = 105 by decide]; /-> ⊢ 105 • flo = 105 * flo -/ simp
  simp only [mul_sub,sum_sub_distrib,sw,sum_const,card_univ,Fintype.card_fin,nsmul_eq_mul,neg_mul] at a b
  --> a : ∑ x_1, v0 (x x_1) - ↑15 * (16 * cC0) ≤ ∑ x_1, ∑ x_2 ∈ range nK, kk x_2 * ∑ x_3 ∈ range 6, ∑ x_4 ∈ range nJ, qq x_2 x_3 x_4 * rexp (-(aV x_4 * ‖x x_1 - NP x_3‖ ^ 2)) - ∑ x_1, ∑ a ∈ range 5, nZ a / ‖x x_1 - NP a‖
  --> b : ∑ i, ∑ k ∈ range nK, kk k * ∑ x_1 ∈ range 6, ∑ x_2 ∈ range nJ, qq k x_1 x_2 * rexp (-(aV x_2 * ‖x i - NP x_1‖ ^ 2)) - ∑ x ∈ range nK, kk x * ons x ≤ ∑ x_1, ∑ i < x_1, ∑ k ∈ range nK, kk k * rexp (-(kt k * ‖x x_1 - x i‖ ^ 2))
  simp only [Mol,molecule,coulomb,sum_nucleiOf,enne,NPe,Wr,cst,sum_add_distrib,sum_sub_distrib,c,neg_mul,sum_neg_distrib]; push_cast at a; /-> a : ∑ x_1, v0 (x x_1) - 15 * (16 * cC0) ≤ …  ⊢ enn - 240 * cC0 - 105 * flo - ∑ k ∈ range nK, kk k * ons k + ∑ i, v0 (x i) + (∑ x_1, ∑ x_2 < x_1, 1 / ‖x x_1 - x x_2‖ + 105 * flo + -∑ x_1, ∑ x_2 < x_1, ∑ x_3 ∈ range nK, kk x_3 * rexp (-(kt x_3 * ‖x x_1 - x x_2‖ ^ 2))) ≤ ∑ x_1, ∑ x_2 < x_1, 1 / ‖x x_1 - x x_2‖ - ∑ x_1, ∑ x_2 ∈ range 5, nZ x_2 / ‖x x_1 - NP x_2‖ + enn -/ linarith
lemma one0 (F : Num.Facts) {u : Fn} (hu : Test u) : e1*(∫ r, u r^2)+quad Ln ht (fun p => ip (YY p) u) ≤ form₁ v0 u u := by
  have a := oneBody F hu
  --> a : ((e1 * ∫ (r : Space), u r ^ 2) + quad Ln ht fun p => ip (YY p) u) ≤ (th * ∫ (r : Space), gradSq u r) + ∫ (r : Space), (V1 r - Vw r) * u r ^ 2
  have b := mul_le_mul_of_nonneg_left (sl (n := 5) fun a _ => mul_le_mul_of_nonneg_left (hardy hu (NP a)) (nZp a)) F.okC.2.1
  --> b : epsH * ∑ i ∈ range 5, nZ i * ∫ (x : Space), 1 / ‖x - NP i‖ ^ 2 * u x ^ 2 ≤ epsH * ∑ i ∈ range 5, nZ i * (4 * ∫ (x : Space), gradSq u x)
  rw [← sum_mul,nZs] at b
  --> b : … ≤ epsH * (16 * (4 * ∫ (x : Space), gradSq u x))
  have c : ∫ r, v0 r*u r^2 = (∫ r, (V1 r-Vw r)*u r^2)-epsH*∑ a ∈ range 5, nZ a*∫ r, 1/‖r-NP a‖^2*u r^2 := by
    simp only [← integral_const_mul]; rw [← integral_finset_sum _ (fun _ _ => by fun_prop),← integral_const_mul,← integral_sub (by fun_prop) (by fun_prop)]
    --> ⊢ ∫ (r : Space), v0 r * u r ^ 2 = ∫ (a : Space), (V1 a - Vw a) * u a ^ 2 - epsH * ∑ i ∈ range 5, nZ i * (1 / ‖a - NP i‖ ^ 2 * u a ^ 2)
    simp only [v0,sub_mul,mul_assoc,sum_mul]
  rw [form₁_self v0W hu.trial,c]; unfold th at a; /-> a : … ≤ ((1 / 2 - 64 * epsH) * ∫ (r : Space), gradSq u r) + …  ⊢ … ≤ (∫ (x : Space), gradSq u x) / 2 + ((∫ (r : Space), (V1 r - Vw r) * u r ^ 2) - epsH * ∑ a ∈ range 5, nZ a * ∫ (r : Space), 1 / ‖r - NP a‖ ^ 2 * u r ^ 2) -/ linarith
lemma expS {E} [NormedAddCommGroup E] [NormedSpace ℝ E] [MeasurableSpace E] {f : E → ℝ} (h : Measurable f) {t : ℝ} (ht : 0 ≤ t) : Slow fun x => exp (-t*f x^2) :=
  ⟨by fun_prop,1,0,fun x => by simp; /-> ⊢ 0 ≤ t * f x ^ 2 -/ positivity⟩
lemma WW (n) (i j : Fin n) : Weight fun x : Config n => Wr ‖x i-x j‖ := by
  unfold Wr; refine Weight.add (by fun_prop) ?_
  --> ⊢ Weight fun x => ∑ j_1 ∈ range nK, -kk j_1 * rexp (-kt j_1 * ‖x i - x j‖ ^ 2)
  have s (k) := expS (f := fun x : Config n => ‖x i-x j‖) (by fun_prop) (ktp k).le
  --> s : ∀ (k : ℕ), Slow fun x => rexp (-kt k * ‖x i - x j‖ ^ 2)
  have : ∀ g : ℕ → Config n → ℝ, (∀ k, Slow (g k)) → Weight fun x => ∑ k ∈ range nK, -kk k*g k x := fun g h => by fun_prop
  exact this _ s
lemma en_le (F : Num.Facts) {ψ : Config 15 → ℝ} (h : Test ψ) : cst*(∫ x, ψ x^2)+∑ i, ((∫ x, gradSqOf i ψ x)/2+∫ x, v0 (x i)*ψ x^2)+∑ i, ∑ j ∈ Iio i, (∫ x, Wr ‖x i-x j‖*ψ x^2) ≤ Mol.energy ψ := by
  have w : Weight Mol.potential := (regular_molecule _ _ _).weight
  have a (i) : Integrable fun x => v0 (x i)*ψ x^2 := by fun_prop
  have b (i j) : Integrable fun x => Wr ‖x i-x j‖*ψ x^2 := by have := WW 15 i j; /-> this : Weight fun x => Wr ‖x i - x j‖ -/ exact (this.mul_rapid (by fun_prop)).integrable
  have c := integrable_finset_sum univ fun i _ => a i
  --> c : Integrable (fun a => ∑ i, v0 (a i) * ψ a ^ 2) volume
  have d (i) := integrable_finset_sum (Iio i) fun j _ => b i j
  --> d : ∀ (i : Fin 15), Integrable (fun a => ∑ i_1 < i, Wr ‖a i - a i_1‖ * ψ a ^ 2) volume
  have e := integrable_finset_sum univ fun i _ => d i
  --> e : Integrable (fun a => ∑ i, ∑ i_1 < i, Wr ‖a i - a i_1‖ * ψ a ^ 2) volume
  have f : Integrable fun x => cst*ψ x^2 := by fun_prop
  have := integral_mono_ae ((f.fun_add c).fun_add e) (g := fun x => Mol.potential x*ψ x^2) (by fun_prop) ((pot_le F).mono fun x hx => by simpa only [add_mul,sum_mul] using mul_le_mul_of_nonneg_right hx (sq_nonneg (ψ x)))
  --> this : ∫ (x : Fin 15 → Space), cst * ψ x ^ 2 + ∑ i, v0 (x i) * ψ x ^ 2 + ∑ i, ∑ i_1 < i, Wr ‖x i - x i_1‖ * ψ x ^ 2 ≤ ∫ (x : Fin 15 → Space), Mol.potential x * ψ x ^ 2
  rw [integral_add (f.fun_add c) e,integral_add f c,integral_const_mul,integral_finset_sum _ fun i _ => a i,integral_finset_sum _ fun i _ => d i] at this
  --> this : ((cst * ∫ (a : Config 15), ψ a ^ 2) + ∑ i, ∫ (a : Config 15), v0 (a i) * ψ a ^ 2) + ∑ i, ∫ (a : Config 15), ∑ i_1 < i, Wr ‖a i - a i_1‖ * ψ a ^ 2 ≤ …
  simp only [fun i => integral_finset_sum (Iio i) fun j _ => b i j] at this
  --> this : … + ∑ x, ∑ i < x, ∫ (a : Config 15), Wr ‖a x - a i‖ * ψ a ^ 2 ≤ …
  rw [energy_eq w h.trial]; simp only [show ∀ i, Mol.mass i = 1 from fun _ => rfl,mul_one,sum_add_distrib]; /-> ⊢ (cst * ∫ (x : Config 15), ψ x ^ 2) + (∑ x, (∫ (x_1 : Config 15), gradSqOf x ψ x_1) / 2 + ∑ x, ∫ (x_1 : Config 15), v0 (x_1 x) * ψ x_1 ^ 2) + … ≤ ∑ x, (∫ (x_1 : Config 15), gradSqOf x ψ x_1) / 2 + ∫ (x : Fin 15 → Space), Mol.potential x * ψ x ^ 2 -/ linarith
end Z
end
end

-- Module En
section
noncomputable section
namespace Z
open QM Numerics Finset Real
lemma fi_spec {n a b} (ha : a < n) (hb : b < n) : (fu n (fi n a b) = a ∧ fv n (fi n a b) = b) ∨ (fu n (fi n a b) = b ∧ fv n (fi n a b) = a) := by
  have A (a d) (h : d < n/2+1) : fu n (a*(n/2+1)+d) = a ∧ fv n (a*(n/2+1)+d) = (a+d)%n := by
    have : (a*(n/2+1)+d)/(n/2+1) = a := by rw [add_comm,Nat.add_mul_div_right _ _ (by omega),Nat.div_eq_of_lt h,zero_add]
    simp [fu,fv,this,Nat.mod_eq_of_lt h]
  have B (a b) (h : a ≤ b) (hb : b < n) : fu n (fio n a b) = a ∧ fv n (fio n a b) = b ∨ fu n (fio n a b) = b ∧ fv n (fio n a b) = a := by
    unfold fio; split_ifs
    --> h✝ : b - a ≤ n / 2
    --> ⊢ fu n (a * (n / 2 + 1) + (b - a)) = a ∧ fv n (a * (n / 2 + 1) + (b - a)) = b ∨ fu n (a * (n / 2 + 1) + (b - a)) = b ∧ fv n (a * (n / 2 + 1) + (b - a)) = a
    · have := A a (b-a) (by omega); rw [show a+(b-a) = b by omega,Nat.mod_eq_of_lt hb] at this; /-> this : fu n (a * (n / 2 + 1) + (b - a)) = a ∧ fv n (a * (n / 2 + 1) + (b - a)) = b -/ exact .inl this
    --> h✝ : ¬b - a ≤ n / 2
    --> ⊢ fu n (b * (n / 2 + 1) + (a + n - b)) = a ∧ fv n (b * (n / 2 + 1) + (a + n - b)) = b ∨ fu n (b * (n / 2 + 1) + (a + n - b)) = b ∧ fv n (b * (n / 2 + 1) + (a + n - b)) = a
    · have := A b (a+n-b) (by omega); rw [show b+(a+n-b) = a+n by omega,Nat.add_mod_right,Nat.mod_eq_of_lt (by omega)] at this; /-> this : fu n (b * (n / 2 + 1) + (a + n - b)) = b ∧ fv n (b * (n / 2 + 1) + (a + n - b)) = a -/ exact .inr this
  rcases le_total a b with h|h
  --> h : a ≤ b
  · simpa [fi,h] using B a b h hb
  --> h : b ≤ a
  · simpa [fi,h] using (B b a h ha).symm
lemma sgn_pow (i) : sgn i = (-1)^i := by rw [neg_one_pow_eq_pow_mod_two]; rcases Nat.mod_two_eq_zero_or_one i with h|h <;> simp [sgn,h]
lemma sgn_add (i j) : sgn ((i+j)%2) = sgn i*sgn j := by simp only [sgn_pow,← neg_one_pow_eq_pow_mod_two,pow_add]
lemma sgn_sq (i) : sgn i*sgn i = 1 := by unfold sgn; split_ifs <;> simp
def Par (s : ℕ) (f : Fn) := ∀ r, f (mz r) = sgn s*f r
lemma Par.mul {s t f g} (a : Par s f) (b : Par t g) : Par ((s+t)%2) (f*g) := fun r => by simp only [Pi.mul_apply,a r,b r,sgn_add]; /-> ⊢ sgn s * f r * (sgn t * g r) = sgn s * sgn t * (f r * g r) -/ ring
def Gs.s (g : Gs) (s : ℕ) : Fn := lc 2 (fun t => sgn (s*t)) fun t => (g.m t).f
lemma Gs.s_eq (g : Gs) (s r) : g.s s r = g.f r+sgn s*g.f (mz r) := by simp [Gs.s,lc,sum_range_succ,Gs.m1]
lemma Gs.sT (g : Gs) (s) : Trial (g.s s) := tlc fun _ => Gs.trial _
lemma Gs.sR (g : Gs) (s) : Rapid (g.s s) := (g.sT s).rapid
lemma Gs.sP (g : Gs) (s) : Par s (g.s s) := fun r => by simp only [Gs.s_eq,mz_mz,mul_add,← mul_assoc,sgn_sq]; /-> ⊢ g.f (mz r) + sgn s * g.f r = sgn s * g.f r + 1 * g.f (mz r) -/ ring
structure Mir (B : Fn → Fn → ℝ) : Prop extends Bil B where
  inv : ∀ f g : Fn, B (fun r => f (mz r)) (fun r => g (mz r)) = B f g
lemma inv_ip : Mir ip := ⟨bil_ip,fun f g => mz_int fun r => f r*g r⟩
lemma inv_itr {K} (h : Bil (itr K)) : Mir (itr K) := ⟨h,fun f g => by
  --> ⊢ (itr K (fun r => f (mz r)) fun r => g (mz r)) = itr K f g
  unfold itr; rw [← mz_int]; congr 1; ext x; rw [← mz_int]; congr 1; ext y
  --> x y : Space
  --> ⊢ (fun r => f (mz r)) (mz x) * (fun r => g (mz r)) (mz y) * K ‖mz x - mz y‖ = f x * g y * K ‖x - y‖
  simp only [mz_mz]; congr 2; rw [← sq_eq_sq₀ (norm_nonneg _) (norm_nonneg _)]; simp [nsq,mz]; /-> ⊢ (-x.ofLp 2 + y.ofLp 2) ^ 2 = (x.ofLp 2 - y.ofLp 2) ^ 2 -/ ring⟩
lemma Mir.mov {B} (h : Mir B) {s f g} (p : Par s f) (hf : Rapid f) (hg : Rapid g) : B f (fun r => g (mz r)) = sgn s*B f g := by
  rw [← h.inv]; simp only [mz_mz,p _]
  --> ⊢ (B (fun r => sgn s * f r) fun r => g r) = sgn s * B f g
  have := h.l (n := 1) (c := fun _ => sgn s) (fun _ => hf) hg
  --> this : B (lc 1 (fun x => sgn s) fun x => f) g = ∑ i ∈ range 1, sgn s * B f g
  unfold lc at this; /-> this : B (fun r => ∑ i ∈ range 1, (fun x => sgn s) i * (fun x => f) i r) g = ∑ i ∈ range 1, sgn s * B f g -/ simpa using this
lemma Mir.zero {B} (h : Mir B) {s t f g} (p : Par s f) (q : Par t g) (hf : Rapid f) (hg : Rapid g) (n : s%2 ≠ t%2) : B f g = 0 := by
  have a := h.mov p hf hg
  --> a : (B f fun r => g (mz r)) = sgn s * B f g
  have b := h.toBil.r (n := 1) (c := fun _ => sgn t) (fun _ => hg) hf
  --> b : B f (lc 1 (fun x => sgn t) fun x => g) = ∑ i ∈ range 1, sgn t * B f g
  unfold lc at b; simp only [q _,sum_range_one] at a b; rw [a] at b
  --> a : (B f fun r => sgn t * g r) = sgn s * B f g;  b : sgn s * B f g = sgn t * B f g
  unfold sgn at b; /-> b : (if s % 2 = 0 then 1 else -1) * B f g = (if t % 2 = 0 then 1 else -1) * B f g -/ split_ifs at b <;> first | omega | linarith
lemma Mir.half {B} (h : Mir B) {s f} (p : Par s f) (hf : Rapid f) (g : Gs) : B (g.s s) f = 2*B g.f f := by
  rw [h.symm (g.sR s) hf,Gs.s,h.toBil.r (fun _ => Gs.rapid _) hf,h.symm g.rapid hf]
  --> ⊢ ∑ i ∈ range 2, sgn (s * i) * B f (g.m i).f = 2 * B f g.f
  simp [sum_range_succ,funext g.m1,h.mov p hf g.rapid,← mul_assoc,sgn_sq]; /-> ⊢ B f g.f + B f g.f = 2 * B f g.f -/ ring
lemma Mir.ss {B} (h : Mir B) (g k : Gs) (s) : B (g.s s) (k.s s) = 2*∑ t ∈ range 2, sgn (s*t)*B g.f (k.m t).f := by
  rw [h.half (k.sP s) (k.sR s),Gs.s,h.toBil.r (fun _ => Gs.rapid _) g.rapid]
lemma rmul {f g : Fn} (a : Rapid f) (b : Rapid g) : Rapid (f*g) := a.mul_slow b.slow
structure Eng where
  (m mo n ne nc np : ℕ)
  (ci cj ct pI pJ : ℕ → ℕ)
  (pc px : ℕ → ℕ → ℕ)
  g : ℕ → Gs
  C : ℕ → ℕ → ℝ
namespace Eng
variable (e : Eng) (kf : ℕ → ℕ → ℕ → ℝ)
def P (k) := (e.g (e.ci k)).mul ((e.g (e.cj k)).m (e.ct k))
def par (p : ℕ) : ℕ := if p < e.ne then 0 else 1
def len (s : ℕ) := if s = 0 then e.m else e.mo
def orb (p) := lc (e.len (e.par p)) (e.C p) fun i => (e.g i).s (e.par p)
lemma orbT (p) : Trial (e.orb p) := tlc fun _ => Gs.sT _ _
lemma orbR (p) : Rapid (e.orb p) := (e.orbT p).rapid
lemma orbP (p) : Par (e.par p) (e.orb p) := fun r => by simp only [orb,lc,Gs.sP _ _ r,mul_sum,mul_left_comm]
lemma par2 (p) : e.par p < 2 := by unfold par; /-> ⊢ (if p < e.ne then 0 else 1) < 2 -/ split_ifs <;> omega
def pl (a : ℕ) : ℕ := if e.mo ≤ e.ci a ∧ e.mo ≤ e.cj a then 1 else 0
def pp (a) := (e.pI a/e.m+e.pJ a/e.m)%2
def JJ (k t : ℕ) := if t = 1 ∧ (e.pl (fu e.nc k) = 1 ∨ e.pl (fv e.nc k) = 1) then 0 else kf (fu e.nc k) (fv e.nc k) t
def EE (s a b) := if e.pl a = 1 ∨ e.pl b = 1 then (1+sgn s)*e.JJ kf (fi e.nc a b) 0 else e.JJ kf (fi e.nc a b) 0+sgn s*e.JJ kf (fi e.nc a b) 1
def two (b) (f : ℕ → ℝ) := if e.pc b 0 = e.pc b 1 then (1+sgn (e.pJ b/e.m))*f (e.pc b 0) else f (e.pc b 0)+sgn (e.pJ b/e.m)*f (e.pc b 1)
def E3 (a b) := e.two a fun x => e.two b fun y => e.EE kf (e.pp b) x y
def MM (k) := if e.pp (fu e.np k) = e.pp (fv e.np k) then e.E3 kf (fu e.np k) (fv e.np k) else 0
def hi (k) := max (fu e.n k) (fv e.n k)
def lo (k) := min (fu e.n k) (fv e.n k)
def pq (k) := (e.par (e.hi k)+e.par (e.lo k))%2
def Q (t : ℕ) (f : ℕ → ℝ) (j p : ℕ) := if (t+e.par p)%2 ≤ e.par p ∧ j < e.len ((t+e.par p)%2) then ∑ i ∈ range (e.len (e.par p)), e.C p i*f (e.px ((t+e.par p)%2*e.m+j) (e.par p*e.m+i)) else 0
def H (t f k) := if t = e.pq k then ∑ j ∈ range (e.len (e.par (e.lo k))), e.C (e.lo k) j*e.Q t f j (e.hi k) else 0
def RR (p q r s) := 2*e.H (e.pq (fi e.n p q)) (fun a => e.H (e.pp a) (fun b => e.MM kf (fi e.np a b)) (fi e.n p q)) (fi e.n r s)
def OK := (∀ i < e.m+e.mo, ∀ j < e.m+e.mo, e.px i j < e.np ∧ (e.pI (e.px i j) = i ∧ e.pJ (e.px i j) = j ∨ e.pI (e.px i j) = j ∧ e.pJ (e.px i j) = i)) ∧
  (∀ k < e.np, ∀ t < 2, e.pc k t < e.nc ∧ e.ci (e.pc k t) = e.pI k%e.m ∧ e.cj (e.pc k t) = e.pJ k%e.m ∧ (e.ct (e.pc k t) = t ∨ e.mo ≤ e.pJ k%e.m)) ∧ e.mo ≤ e.m
def b (i : ℕ) := (e.g (i%e.m)).s (i/e.m)
def D (a) := e.b (e.pI a)*e.b (e.pJ a)
lemma DR (a) : Rapid (e.D a) := rmul (Gs.sR _ _) (Gs.sR _ _)
lemma DP (a) : Par (e.pp a) (e.D a) := (Gs.sP _ _).mul (Gs.sP _ _)
variable {e kf} {B : Fn → Fn → ℝ} {ε L : ℝ}
lemma near2 {a b c d ε : ℝ} (s) (h : |a-c| ≤ ε) (k : |b-d| ≤ ε) : |a+sgn s*b-(c+sgn s*d)| ≤ 2*ε := by
  rw [abs_le] at *; unfold sgn; split_ifs <;> constructor <;> linarith
lemma nearS {n} {c f g : ℕ → ℝ} (h0 : 0 ≤ ε) (hc : ∑ i ∈ range n, |c i| ≤ L) (h : ∀ i < n, |f i-2*g i| ≤ ε) : |∑ i ∈ range n, c i*f i-2*∑ i ∈ range n, c i*g i| ≤ L*ε := by
  simp only [mul_sum,← sum_sub_distrib,mul_left_comm (2:ℝ),← mul_sub]
  --> ⊢ |∑ x ∈ range n, c x * (f x - 2 * g x)| ≤ L * ε
  refine (abs_sum_le_sum_abs _ _).trans (le_trans ?_ (mul_le_mul_of_nonneg_right hc h0))
  --> ⊢ ∑ i ∈ range n, |c i * (f i - 2 * g i)| ≤ (∑ i ∈ range n, |c i|) * ε
  rw [sum_mul]; /-> ⊢ ∑ i ∈ range n, |c i * (f i - 2 * g i)| ≤ ∑ i ∈ range n, |c i| * ε -/ exact sl fun i hi => by rw [abs_mul]; gcongr; /-> i : ℕ;  hi : i < n  ⊢ |f i - 2 * g i| ≤ ε -/ exact h i hi
lemma MM_near (ok : e.OK) (hz : ∀ i, e.mo ≤ i → (e.g i).z = 0) (hB : Mir B) (hk : ∀ a < e.nc, ∀ b < e.nc, ∀ t, |B (e.P a).f ((e.P b).m t).f-kf a b t| ≤ ε) {a b} (ha : a < e.np) (hb : b < e.np) (h0 : 0 ≤ ε) : |B (e.D a) (e.D b)-2*e.MM kf (fi e.np a b)| ≤ 16*ε := by
  have fl {g : Gs} (h : g.z = 0) (t) : g.m t = g := by cases g; simp only at h; /-> pos✝ : 0 < a✝;  h : z✝ = 0  ⊢ { a := a✝, x := x✝, y := y✝, z := z✝, c := c✝, pos := pos✝ }.m t = { a := a✝, x := x✝, y := y✝, z := z✝, c := c✝, pos := pos✝ } -/ simp [Gs.m,h]
  have pl {a} (h : e.pl a = 1) : (e.P a).m 1 = e.P a := by
    simp only [Eng.pl,ite_eq_left_iff,zero_ne_one,imp_false,not_not] at h
    --> h : e.mo ≤ e.ci a ∧ e.mo ≤ e.cj a
    apply fl; /-> ⊢ (e.P a).z = 0 -/ simp [P,Gs.mul,Gs.m,ctr,hz _ h.1,hz _ h.2]
  have sy (g h : Gs) : B g.f (h.m 1).f = B h.f (g.m 1).f := by
    rw [hB.symm h.rapid (Gs.rapid _),← hB.inv]; /-> ⊢ (B (fun r => g.f (mz r)) fun r => (h.m 1).f (mz r)) = B (g.m 1).f h.f -/ simp only [funext (Gs.m1 _),mz_mz]
  have EE {a b} (ha : a < e.nc) (hb : b < e.nc) (s) : |B ((e.P a).s s) ((e.P b).s s)/2-e.EE kf s a b| ≤ 2*ε := by
    have j0 : |B (e.P a).f (e.P b).f-e.JJ kf (fi e.nc a b) 0| ≤ ε := by
      rcases fi_spec ha hb with h|h
      --> h : fu e.nc (fi e.nc a b) = a ∧ fv e.nc (fi e.nc a b) = b
      · simpa [Eng.JJ,h.1,h.2] using hk a ha b hb 0
      --> h : fu e.nc (fi e.nc a b) = b ∧ fv e.nc (fi e.nc a b) = a
      · rw [hB.symm (Gs.rapid _) (Gs.rapid _)]; /-> ⊢ |B (e.P b).f (e.P a).f - e.JJ kf (fi e.nc a b) 0| ≤ ε -/ simpa [Eng.JJ,h.1,h.2] using hk b hb a ha 0
    rw [hB.ss]; simp [sum_range_succ]; unfold Eng.EE; split_ifs with c
    --> c : e.pl a = 1 ∨ e.pl b = 1
    --> ⊢ |B (e.P a).f (e.P b).f + sgn s * B (e.P a).f ((e.P b).m 1).f - (1 + sgn s) * e.JJ kf (fi e.nc a b) 0| ≤ 2 * ε
    · rw [add_mul,one_mul]; refine near2 _ j0 ?_
      --> ⊢ |B (e.P a).f ((e.P b).m 1).f - e.JJ kf (fi e.nc a b) 0| ≤ ε
      rcases c with c|c
      --> c : e.pl a = 1
      · rwa [sy,pl c,hB.symm (Gs.rapid _) (Gs.rapid _)]
      --> c : e.pl b = 1
      · rwa [pl c]
    --> c : ¬(e.pl a = 1 ∨ e.pl b = 1)
    --> ⊢ |B (e.P a).f (e.P b).f + sgn s * B (e.P a).f ((e.P b).m 1).f - (e.JJ kf (fi e.nc a b) 0 + sgn s * e.JJ kf (fi e.nc a b) 1)| ≤ 2 * ε
    refine near2 _ j0 ?_
    --> ⊢ |B (e.P a).f ((e.P b).m 1).f - e.JJ kf (fi e.nc a b) 1| ≤ ε
    rw [not_or] at c
    --> c : ¬e.pl a = 1 ∧ ¬e.pl b = 1
    rcases fi_spec ha hb with h|h
    --> h : fu e.nc (fi e.nc a b) = a ∧ fv e.nc (fi e.nc a b) = b
    · simpa [Eng.JJ,h.1,h.2,c] using hk a ha b hb 1
    --> h : fu e.nc (fi e.nc a b) = b ∧ fv e.nc (fi e.nc a b) = a
    · rw [sy]; /-> ⊢ |B (e.P b).f ((e.P a).m 1).f - e.JJ kf (fi e.nc a b) 1| ≤ ε -/ simpa [Eng.JJ,h.1,h.2,c] using hk b hb a ha 1
  have De {a} (ha : a < e.np) : e.D a = lc 2 (fun t => sgn (e.pJ a/e.m*t)) fun t => (e.P (e.pc a t)).s (e.pp a) := by
    have A (t) (ht : t < 2) : e.P (e.pc a t) = (e.g (e.pI a%e.m)).mul ((e.g (e.pJ a%e.m)).m t) := by
      obtain ⟨-,x,y,z|z⟩ := ok.2.1 a ha t ht
      --> x : e.ci (e.pc a t) = e.pI a % e.m;  y : e.cj (e.pc a t) = e.pJ a % e.m;  z : e.ct (e.pc a t) = t
      · rw [P,x,y,z]
      --> x : e.ci (e.pc a t) = e.pI a % e.m;  y : e.cj (e.pc a t) = e.pJ a % e.m;  z : e.mo ≤ e.pJ a % e.m
      · simp only [P,x,y,fl (hz _ z)]
    ext r; simp [D,Eng.b,lc,sum_range_succ,A,Gs.s_eq,Gs.mul_f,Gs.m1,Eng.pp,sgn_add]
    --> r : Space  ⊢ (long)
    rcases mul_self_eq_one_iff.1 (sgn_sq (e.pJ a/e.m)) with h|h <;> rw [h] <;> ring
  have tw (b f) : e.two b f = f (e.pc b 0)+sgn (e.pJ b/e.m)*f (e.pc b 1) := by
    unfold two; split_ifs with h
    --> h : e.pc b 0 = e.pc b 1
    --> ⊢ (1 + sgn (e.pJ b / e.m)) * f (e.pc b 0) = f (e.pc b 0) + sgn (e.pJ b / e.m) * f (e.pc b 1)
    · rw [h]; /-> ⊢ (1 + sgn (e.pJ b / e.m)) * f (e.pc b 1) = f (e.pc b 1) + sgn (e.pJ b / e.m) * f (e.pc b 1) -/ ring
    --> h : ¬e.pc b 0 = e.pc b 1
    --> ⊢ f (e.pc b 0) + sgn (e.pJ b / e.m) * f (e.pc b 1) = f (e.pc b 0) + sgn (e.pJ b / e.m) * f (e.pc b 1)
    · rfl
  have M {a b} (ha : a < e.np) (hb : b < e.np) : |B (e.D a) (e.D b)-2*if e.pp a = e.pp b then e.E3 kf a b else 0| ≤ 16*ε := by
    split_ifs with h
    --> h : e.pp a = e.pp b  ⊢ |B (e.D a) (e.D b) - 2 * e.E3 kf a b| ≤ 16 * ε
    · have E (t u) (ht : t < 2) (hu : u < 2) := EE (ok.2.1 a ha t ht).1 (ok.2.1 b hb u hu).1 (e.pp b)
      --> E : ∀ (t u : ℕ), t < 2 → u < 2 → |B ((e.P (e.pc a t)).s (e.pp b)) ((e.P (e.pc b u)).s (e.pp b)) / 2 - e.EE kf (e.pp b) (e.pc a t) (e.pc b u)| ≤ 2 * ε
      have E (t ht) := near2 (e.pJ b/e.m) (E t 0 ht (by omega)) (E t 1 ht (by omega))
      --> E : ∀ t < 2, |B ((e.P (e.pc a t)).s (e.pp b)) ((e.P (e.pc b 0)).s (e.pp b)) / 2 + sgn (e.pJ b / e.m) * (B ((e.P (e.pc a t)).s (e.pp b)) ((e.P (e.pc b 1)).s (e.pp b)) / 2) - (e.EE kf (e.pp b) (e.pc a t) (e.pc b 0) + sgn (e.pJ b / e.m) * e.EE kf (e.pp b) (e.pc a t) (e.pc b 1))| ≤ 2 * (2 * ε)
      have E := abs_le.1 (near2 (e.pJ a/e.m) (E 0 (by omega)) (E 1 (by omega)))
      rw [De ha,De hb,hB.toBil.q (fun _ => Gs.sR _ _) (fun _ => Gs.sR _ _),h,abs_le]
      --> ⊢ -(16 * ε) ≤ ∑ i ∈ range 2, ∑ j ∈ range 2, sgn (e.pJ a / e.m * i) * B ((e.P (e.pc a i)).s (e.pp b)) ((e.P (e.pc b j)).s (e.pp b)) * sgn (e.pJ b / e.m * j) - 2 * e.E3 kf a b ∧ ∑ i ∈ range 2, ∑ j ∈ range 2, sgn (e.pJ a / e.m * i) * B ((e.P (e.pc a i)).s (e.pp b)) ((e.P (e.pc b j)).s (e.pp b)) * sgn (e.pJ b / e.m * j) - 2 * e.E3 kf a b ≤ 16 * ε
      simp only [Eng.E3,tw,sum_range_succ,sum_range_zero,mul_zero,mul_one,sgn0]; constructor <;> linarith [E.1,E.2]
    --> h : ¬e.pp a = e.pp b  ⊢ |B (e.D a) (e.D b) - 2 * 0| ≤ 16 * ε
    · rw [hB.zero (e.DP a) (e.DP b) (e.DR a) (e.DR b) (by simpa [Eng.pp] using h)]; /-> ⊢ |0 - 2 * 0| ≤ 16 * ε -/ simpa
  unfold Eng.MM; rcases fi_spec ha hb with h|h <;> rw [h.1,h.2]
  --> h : fu e.np (fi e.np a b) = a ∧ fv e.np (fi e.np a b) = b
  --> ⊢ |B (e.D a) (e.D b) - 2 * if e.pp a = e.pp b then e.E3 kf a b else 0| ≤ 16 * ε
  · exact M ha hb
  --> h : fu e.np (fi e.np a b) = b ∧ fv e.np (fi e.np a b) = a
  --> ⊢ |B (e.D a) (e.D b) - 2 * if e.pp b = e.pp a then e.E3 kf b a else 0| ≤ 16 * ε
  · rw [hB.symm (e.DR _) (e.DR _)]; /-> ⊢ |B (e.D b) (e.D a) - 2 * if e.pp b = e.pp a then e.E3 kf b a else 0| ≤ 16 * ε -/ exact M hb ha
lemma hilo {p q} (hp : p < e.n) (hq : q < e.n) : e.hi (fi e.n p q) = max p q ∧ e.lo (fi e.n p q) = min p q := by
  have := fi_spec hp hq; unfold Eng.hi Eng.lo; /-> this : fu e.n (fi e.n p q) = p ∧ fv e.n (fi e.n p q) = q ∨ fu e.n (fi e.n p q) = q ∧ fv e.n (fi e.n p q) = p  ⊢ max (fu e.n (fi e.n p q)) (fv e.n (fi e.n p q)) = max p q ∧ min (fu e.n (fi e.n p q)) (fv e.n (fi e.n p q)) = min p q -/ omega
lemma pq_eq {p q} (hp : p < e.n) (hq : q < e.n) : e.pq (fi e.n p q) = (e.par p+e.par q)%2 := by
  rcases le_total p q with h|h <;> simp [Eng.pq,hilo hp hq,h,add_comm]
lemma H_near (ok : e.OK) (hB : Mir B) (h0 : 0 ≤ ε) (L0 : 0 ≤ L) (hL : ∀ p < e.n, ∑ i ∈ range (e.len (e.par p)), |e.C p i| ≤ L) {u t f} (ht : t < 2) (hu : Rapid u) (pu : Par t u) (h : ∀ a < e.np, |B u (e.D a)-2*f a| ≤ ε) {p q} (hp : p < e.n) (hq : q < e.n) : |B u (e.orb p*e.orb q)-2*e.H t f (fi e.n p q)| ≤ L*(L*ε) := by
  wlog le : q ≤ p generalizing p q
  --> this : ∀ {p q : ℕ}, p < e.n → q < e.n → q ≤ p → |B u (e.orb p * e.orb q) - 2 * e.H t f (fi e.n p q)| ≤ L * (L * ε)
  --> le : ¬q ≤ p
  · rw [mul_comm (e.orb p),fi,min_comm,max_comm]; /-> ⊢ |B u (e.orb q * e.orb p) - 2 * e.H t f (fio e.n (min q p) (max q p))| ≤ L * (L * ε) -/ exact this hq hp (by omega)
  --> le : q ≤ p
  rw [H,pq_eq hp hq,(hilo hp hq).1,(hilo hp hq).2,max_eq_left le,min_eq_right le]
  --> ⊢ |B u (e.orb p * e.orb q) - 2 * if t = (e.par p + e.par q) % 2 then ∑ j ∈ range (e.len (e.par q)), e.C q j * e.Q t f j p else 0| ≤ L * (L * ε)
  split_ifs with c
  swap
  --> c : ¬t = (e.par p + e.par q) % 2  ⊢ |B u (e.orb p * e.orb q) - 2 * 0| ≤ L * (L * ε)
  · rw [hB.zero pu ((e.orbP p).mul (e.orbP q)) hu (rmul (e.orbR _) (e.orbR _)) (by omega)]; simp; /-> ⊢ 0 ≤ L * (L * ε) -/ positivity
  --> c : t = (e.par p + e.par q) % 2
  --> ⊢ |B u (e.orb p * e.orb q) - 2 * ∑ j ∈ range (e.len (e.par q)), e.C q j * e.Q t f j p| ≤ L * (L * ε)
  have X (v : Fn) (hv : Rapid v) (q) : B u (v*e.orb q) = ∑ j ∈ range (e.len (e.par q)), e.C q j*B u ((e.g j).s (e.par q)*v) := by
    rw [← hB.toBil.r (fun _ => rmul (Gs.sR _ _) hv) hu]; congr 1; ext r; simp only [Pi.mul_apply,orb,lc,mul_sum]; /-> r : Space  ⊢ ∑ i ∈ range (e.len (e.par q)), v r * (e.C q i * (e.g i).s (e.par q) r) = ∑ x ∈ range (e.len (e.par q)), e.C q x * ((e.g x).s (e.par q) r * v r) -/ exact sc fun _ _ => by ring
  rw [X _ (e.orbR p)]; refine nearS (by positivity) (hL q hq) fun j hj => ?_
  --> j : ℕ;  hj : j < e.len (e.par q)  ⊢ |B u ((e.g j).s (e.par q) * e.orb p) - 2 * e.Q t f j p| ≤ L * ε
  have : (t+e.par p)%2 = e.par q := by have := e.par2 q; /-> this : e.par q < 2 -/ omega
  rw [Q,this,if_pos ⟨by unfold par; split_ifs <;> omega,hj⟩,X _ (Gs.sR _ _)]
  --> ⊢ |∑ j_1 ∈ range (e.len (e.par p)), e.C p j_1 * B u ((e.g j_1).s (e.par p) * (e.g j).s (e.par q)) - 2 * ∑ i ∈ range (e.len (e.par p)), e.C p i * f (e.px (e.par q * e.m + j) (e.par p * e.m + i))| ≤ L * ε
  refine nearS h0 (hL p hp) fun i hi => ?_
  --> i : ℕ;  hi : i < e.len (e.par p)
  --> ⊢ |B u ((e.g i).s (e.par p) * (e.g j).s (e.par q)) - 2 * f (e.px (e.par q * e.m + j) (e.par p * e.m + i))| ≤ ε
  have Y {p i} (h : i < e.len (e.par p)) : e.par p*e.m+i < e.m+e.mo ∧ e.b (e.par p*e.m+i) = (e.g i).s (e.par p) := by
    have := ok.2.2
    --> this : e.mo ≤ e.m
    have l : i < e.m := by unfold len at h; /-> h : i < if e.par p = 0 then e.m else e.mo -/ split_ifs at h <;> omega
    constructor
    --> ⊢ e.par p * e.m + i < e.m + e.mo
    · by_cases c : p < e.ne <;> simp [par,len,c] at h ⊢ <;> omega
    --> ⊢ e.b (e.par p * e.m + i) = (e.g i).s (e.par p)
    · rw [Eng.b,add_comm,Nat.add_mul_div_right _ _ (by omega)]; /-> ⊢ (e.g ((i + e.par p * e.m) % e.m)).s (i / e.m + e.par p) = (e.g i).s (e.par p) -/ simp [Nat.mod_eq_of_lt l,Nat.div_eq_of_lt l]
  obtain ⟨a,b|b⟩ := ok.1 _ (Y hj).1 _ (Y hi).1 <;> have h := h _ a <;> rw [D,b.1,b.2,(Y hi).2,(Y hj).2] at h
  --> a : e.px (e.par q * e.m + j) (e.par p * e.m + i) < e.np
  --> b : e.pI (e.px (e.par q * e.m + j) (e.par p * e.m + i)) = e.par q * e.m + j ∧ e.pJ (e.px (e.par q * e.m + j) (e.par p * e.m + i)) = e.par p * e.m + i
  --> h : |B u ((e.g j).s (e.par q) * (e.g i).s (e.par p)) - 2 * f (e.px (e.par q * e.m + j) (e.par p * e.m + i))| ≤ ε
  · rwa [mul_comm ((e.g i).s _)]
  --> a : e.px (e.par q * e.m + j) (e.par p * e.m + i) < e.np
  --> b : e.pI (e.px (e.par q * e.m + j) (e.par p * e.m + i)) = e.par p * e.m + i ∧ e.pJ (e.px (e.par q * e.m + j) (e.par p * e.m + i)) = e.par q * e.m + j
  --> h : |B u ((e.g i).s (e.par p) * (e.g j).s (e.par q)) - 2 * f (e.px (e.par q * e.m + j) (e.par p * e.m + i))| ≤ ε
  · exact h
lemma RR_near (ok : e.OK) (hz : ∀ i, e.mo ≤ i → (e.g i).z = 0) (hB : Mir B) (hk : ∀ a < e.nc, ∀ b < e.nc, ∀ t, |B (e.P a).f ((e.P b).m t).f-kf a b t| ≤ ε) (h0 : 0 ≤ ε) (L0 : 0 ≤ L) (hL : ∀ p < e.n, ∑ i ∈ range (e.len (e.par p)), |e.C p i| ≤ L) {p q r s} (hp : p < e.n) (hq : q < e.n) (hr : r < e.n) (hs : s < e.n) : |B (e.orb p*e.orb q) (e.orb r*e.orb s)-e.RR kf p q r s| ≤ L*(L*(L*(L*(16*ε)))) := by
  have R := rmul (e.orbR p) (e.orbR q)
  --> R : Rapid (e.orb p * e.orb q)
  rw [Eng.RR,pq_eq hp hq]
  --> ⊢ |… - 2 * e.H ((e.par p + e.par q) % 2) (fun a => e.H (e.pp a) (fun b => e.MM kf (fi e.np a b)) (fi e.n p q)) (fi e.n r s)| ≤ L * (L * (L * (L * (16 * ε))))
  refine H_near ok hB (by positivity) L0 hL (by omega) R ((e.orbP p).mul (e.orbP q)) (fun a ha => ?_) hr hs
  --> a : ℕ;  ha : a < e.np  ⊢ |B (e.orb p * e.orb q) (e.D a) - 2 * …| ≤ L * (L * (16 * ε))
  rw [hB.symm R (e.DR a)]
  --> ⊢ |B (e.D a) (e.orb p * e.orb q) - …| ≤ L * (L * (16 * ε))
  exact H_near ok hB (by positivity) L0 hL (Nat.mod_lt _ (by omega)) (e.DR a) (e.DP a) (fun b hb => MM_near ok hz hB hk ha hb h0) hp hq
lemma one (e : Eng) (hB : Mir B) {S : ℕ → ℕ → ℕ → ℝ} (h : ∀ s i j, B ((e.g i).s s) ((e.g j).s s) = S s i j) (p q) : B (e.orb p) (e.orb q) = if e.par p = e.par q then ∑ i ∈ range (e.len (e.par q)), e.C p i*∑ j ∈ range (e.len (e.par q)), S (e.par q) i j*e.C q j else 0 := by
  split_ifs with c
  --> c : e.par p = e.par q  ⊢ B (e.orb p) (e.orb q) = …
  · rw [orb,orb,c,hB.toBil.q (fun _ => Gs.sR _ _) (fun _ => Gs.sR _ _)]; /-> ⊢ ∑ i ∈ range (e.len (e.par q)), ∑ j ∈ range (e.len (e.par q)), e.C p i * B ((e.g i).s (e.par q)) ((e.g j).s (e.par q)) * e.C q j = … -/ simp only [h,mul_sum,mul_assoc]
  --> c : ¬e.par p = e.par q  ⊢ B (e.orb p) (e.orb q) = 0
  · exact hB.zero (e.orbP p) (e.orbP q) (e.orbR p) (e.orbR q) (by have := e.par2 p; have := e.par2 q; /-> this✝ : e.par p < 2;  this : e.par q < 2  ⊢ e.par p % 2 ≠ e.par q % 2 -/ omega)
end Eng
end Z
end
end

-- Module Sd
section
noncomputable section
namespace Z
open QM Numerics Finset Real
def S2 (f : ℕ → ℕ → ℝ) := ∑ p ∈ range Ln, ∑ q ∈ range Ln, f p q
def S4 (f : ℕ → ℕ → ℕ → ℕ → ℝ) := ∑ p ∈ range Ln, ∑ q ∈ range Ln, ∑ r ∈ range Ln, ∑ s ∈ range Ln, f p q r s
lemma s12 (f) : S4 f = S4 fun p q r s => f q p r s := sum_comm
lemma s23 (f) : S4 f = S4 fun p q r s => f p r q s := sc fun _ _ => sum_comm
lemma s34 (f) : S4 f = S4 fun p q r s => f p q s r := sc fun _ _ => sc fun _ _ => sum_comm
section
variable (f g : ℕ → ℕ → ℕ → ℕ → ℝ)
lemma S4a : S4 (fun p q r s => f p q r s+g p q r s) = S4 f+S4 g := by simp only [S4,sum_add_distrib]
lemma S4s : S4 (fun p q r s => f p q r s-g p q r s) = S4 f-S4 g := by simp only [S4,sum_sub_distrib]
lemma S4m (c : ℝ) : S4 (fun p q r s => c*f p q r s) = c*S4 f := by simp only [S4,mul_sum]
lemma k24 : S4 (fun p q r s => kd q s*f p q r s) = S2 fun p r => ∑ q ∈ range Ln, f p q r q := by
  rw [s23]; /-> ⊢ (S4 fun p q r s => kd r s * f p r q s) = S2 fun p r => ∑ q ∈ range Ln, f p q r q -/ exact sc fun _ _ => sc fun _ _ => sc fun _ h => kd_sum h _
lemma k13 : S4 (fun p q r s => kd p r*f p q r s) = S2 fun p r => ∑ q ∈ range Ln, f q p q r := by rw [s12,s34,k24]
lemma k14 : S4 (fun p q r s => kd p s*f p q r s) = S2 fun p r => ∑ q ∈ range Ln, f q p r q := by rw [s12,k24]
lemma k23 : S4 (fun p q r s => kd q r*f p q r s) = S2 fun p r => ∑ q ∈ range Ln, f p q q r := by rw [s34,k24]
end
lemma S4sum (n) (f : ℕ → ℕ → ℕ → ℕ → ℕ → ℝ) : S4 (fun p q r s => ∑ k ∈ range n, f k p q r s) = ∑ k ∈ range n, S4 (f k) := by
  induction n with | zero => simp [S4] | succ n h => simp only [sum_range_succ,S4a,h]
lemma S2sum (n) (f : ℕ → ℕ → ℕ → ℝ) : S2 (fun p q => ∑ k ∈ range n, f k p q) = ∑ k ∈ range n, S2 (f k) := (sc fun _ _ => sum_comm).trans sum_comm
def XF (t b k p q : ℕ) := if pr2 p q = b then fF t p q k else 0
lemma pr22 (p q) : pr2 p q < 2 := Nat.mod_lt _ (by omega)
lemma ZZe (t p q r s) : ZZ t p q r s = ∑ b ∈ range 2, ∑ k ∈ range (rk t b), XF t b k p q*XF t b k r s := by
  rw [sum_eq_single_of_mem _ (mem_range.2 (pr22 p q)) (fun b _ h => by simp [XF,h.symm])]
  --> ⊢ ZZ t p q r s = ∑ k ∈ range (rk t (pr2 p q)), XF t (pr2 p q) k p q * XF t (pr2 p q) k r s
  unfold ZZ; dsimp only; split_ifs with c
  --> c : pr2 p q ≠ pr2 r s ∨ fs t p q = 0 ∨ fs t r s = 0
  --> ⊢ 0 = ∑ k ∈ range (rk t (pr2 p q)), XF t (pr2 p q) k p q * XF t (pr2 p q) k r s
  · rcases c with c|c|c; simp [XF,Ne.symm c]; simp [XF,fF,c]; /-> c : fs t r s = 0 -/ simp [XF,fF,c]
  --> c : ¬(pr2 p q ≠ pr2 r s ∨ fs t p q = 0 ∨ fs t r s = 0)
  --> ⊢ fs t p q * fs t r s * (↑(∑ k ∈ range (rk t (pr2 p q)), fd (fo t p q + k) * fd (fo t r s + k)) - 32768 * (fsum t p q + fsum t r s) + 1073741824 * ↑(rk t (pr2 p q))) = …
  have e : pr2 r s = pr2 p q := by tauto
  have : ((rk t (pr2 p q) : ℕ) : ℝ) = ∑ k ∈ range (rk t (pr2 p q)), 1 := by simp
  simp only [XF,fF,fsum,e,if_true,Nat.cast_sum,Nat.cast_mul,this,mul_sum,← sum_add_distrib,← sum_sub_distrib]; /-> ⊢ ∑ i ∈ range (rk t (pr2 p q)), fs t p q * fs t r s * (↑(fd (fo t p q + i)) * ↑(fd (fo t r s + i)) - 32768 * (↑(fd (fo t p q + i)) + ↑(fd (fo t r s + i))) + 1073741824 * 1) = ∑ x ∈ range (rk t (pr2 p q)), fs t p q * (↑(fd (fo t p q + x)) - 32768) * (fs t r s * (↑(fd (fo t r s + x)) - 32768)) -/ exact sc fun _ _ => by ring
lemma gram (v : ℕ → ℕ → Fock) (x : ℕ → ℕ → ℝ) (w : Fock) : 0 ≤ S4 (fun p q r s => inner ℝ (v p q) (v r s)*(x p q*x r s))+2*S2 (fun p q => x p q*inner ℝ (v p q) w)+inner ℝ w w := by
  have := real_inner_self_nonneg (x := ∑ p ∈ range Ln, ∑ q ∈ range Ln, x p q • v p q+w)
  --> this : 0 ≤ inner ℝ (∑ p ∈ range Ln, ∑ q ∈ range Ln, x p q • v p q + w) (∑ p ∈ range Ln, ∑ q ∈ range Ln, x p q • v p q + w)
  rw [real_inner_add_add_self] at this; simp only [sum_inner] at this; simp only [inner_sum,real_inner_smul_left,real_inner_smul_right] at this
  --> this : 0 ≤ ∑ x_1 ∈ range Ln, ∑ x_2 ∈ range Ln, ∑ x_3 ∈ range Ln, ∑ x_4 ∈ range Ln, x x_3 x_4 * (x x_1 x_2 * inner ℝ (v x_1 x_2) (v x_3 x_4)) + 2 * ∑ x_1 ∈ range Ln, ∑ x_2 ∈ range Ln, x x_1 x_2 * inner ℝ (v x_1 x_2) w + inner ℝ w w
  refine this.trans_eq ?_; congr 2; /-> ⊢ ∑ x_1 ∈ range Ln, ∑ x_2 ∈ range Ln, ∑ x_3 ∈ range Ln, ∑ x_4 ∈ range Ln, x x_3 x_4 * (x x_1 x_2 * inner ℝ (v x_1 x_2) (v x_3 x_4)) = S4 … -/ exact sc fun _ _ => sc fun _ _ => sc fun _ _ => sc fun _ _ => by ring
lemma gramZ (t) (v : ℕ → ℕ → Fock) : 0 ≤ S4 fun p q r s => inner ℝ (v p q) (v r s)*ZZ t p q r s := by
  simp only [ZZe,mul_sum,S4sum]; /-> ⊢ 0 ≤ ∑ x ∈ range 2, ∑ k ∈ range (rk t x), S4 fun p q r s => inner ℝ (v p q) (v r s) * (XF t x k p q * XF t x k r s) -/ exact sum_nonneg fun b _ => sum_nonneg fun k _ => by simpa [S2] using gram v (XF t b k) 0
def ix (p s : ℕ) := 2*p+s
lemma ixd (p q) : SpinOrbitals.δ (ix p 0) (ix q 0) = kd p q ∧ SpinOrbitals.δ (ix p 1) (ix q 1) = kd p q ∧ SpinOrbitals.δ (ix p 0) (ix q 1) = 0 ∧ SpinOrbitals.δ (ix p 1) (ix q 0) = 0 := by
  simp [SpinOrbitals.δ,ix,kd]; try omega
lemma ixs (n) (f : ℕ → ℝ) : ∑ p ∈ range (2*n), f p = ∑ p ∈ range n, (f (ix p 0)+f (ix p 1)) := by
  induction n with | zero => simp | succ n h => rw [Nat.mul_succ]; simp only [sum_range_succ,h,ix,add_zero,add_assoc]
variable (m : SpinOrbitals (·%2) (spinCount 15 9))
def g1 (p q : ℕ) := ∑ s ∈ range 2, m.γ (ix p s) (ix q s)
def g2 (p q r s : ℕ) := ∑ a ∈ range 2, ∑ b ∈ range 2, m.Γ (ix p a) (ix q b) (ix r a) (ix s b)
lemma r2 {M} [AddCommMonoid M] (f : ℕ → M) : ∑ s ∈ range 2, f s = f 0+f 1 := by simp [sum_range_succ]
lemma g1s (p q) : g1 m p q = g1 m q p := sc fun _ _ => real_inner_comm _ _
lemma g2s (p q r s) : g2 m p q r s = g2 m r s p q := sc fun _ _ => sc fun _ _ => real_inner_comm _ _
lemma Ga (p q r s) : m.Γ p q r s = -m.Γ p q s r := by unfold SpinOrbitals.Γ; /-> ⊢ inner ℝ ((m.a q) ((m.a p) m.Ψ)) ((m.a s) ((m.a r) m.Ψ)) = -inner ℝ ((m.a q) ((m.a p) m.Ψ)) ((m.a r) ((m.a s) m.Ψ)) -/ rw [m.aa s,inner_neg_right]
lemma g2x (p q r s) : g2 m q p s r = g2 m p q r s := sum_comm.trans <| sc fun _ _ => sc fun _ _ => by
  --> ⊢ m.Γ (ix q x✝¹) (ix p x✝³) (ix s x✝¹) (ix r x✝³) = m.Γ (ix p x✝³) (ix q x✝¹) (ix r x✝³) (ix s x✝¹)
  unfold SpinOrbitals.Γ; /-> ⊢ inner ℝ ((m.a (ix p x✝³)) ((m.a (ix q x✝¹)) m.Ψ)) ((m.a (ix r x✝³)) ((m.a (ix s x✝¹)) m.Ψ)) = inner ℝ ((m.a (ix q x✝¹)) ((m.a (ix p x✝³)) m.Ψ)) ((m.a (ix s x✝¹)) ((m.a (ix r x✝³)) m.Ψ)) -/ rw [m.aa (ix p _),m.aa (ix r _),inner_neg_neg]
lemma numb (n : ℕ) (u : Fock) (k : ℤ) : 0 ≤ ∑ p ∈ range n, ∑ q ∈ range n, ‖m.a q (m.a p u)‖^2-2*(k-1)*∑ p ∈ range n, ‖m.a p u‖^2+k*(k-1)*‖u‖^2 := by
  induction n generalizing u k with
  | zero =>
    --> ⊢ 0 ≤ ∑ p ∈ range 0, ∑ q ∈ range 0, ‖(m.a q) ((m.a p) u)‖ ^ 2 - 2 * (↑k - 1) * ∑ p ∈ range 0, ‖(m.a p) u‖ ^ 2 + ↑k * (↑k - 1) * ‖u‖ ^ 2
    have : 0 ≤ k*(k-1) := by rcases le_or_gt k 0 with h|h <;> nlinarith
    simp; /-> ⊢ 0 ≤ ↑k * (↑k - 1) * ‖u‖ ^ 2 -/ exact mul_nonneg (by exact_mod_cast this) (sq_nonneg _)
  | succ n h =>
    --> h : ∀ (u : Fock) (k : ℤ), 0 ≤ ∑ p ∈ range n, ∑ q ∈ range n, ‖(m.a q) ((m.a p) u)‖ ^ 2 - 2 * (↑k - 1) * ∑ p ∈ range n, ‖(m.a p) u‖ ^ 2 + ↑k * (↑k - 1) * ‖u‖ ^ 2
    --> ⊢ 0 ≤ ∑ p ∈ range (n + 1), ∑ q ∈ range (n + 1), ‖(m.a q) ((m.a p) u)‖ ^ 2 - 2 * (↑k - 1) * ∑ p ∈ range (n + 1), ‖(m.a p) u‖ ^ 2 + ↑k * (↑k - 1) * ‖u‖ ^ 2
    have c (v) : ‖m.c n v‖^2 = ‖v‖^2-‖m.a n v‖^2 := by simpa [SpinOrbitals.δ] using m.inner_c n n v v
    have ac {p} (h : p < n) (v) : m.a p (m.c n v) = -m.c n (m.a p v) := by simp [m.ac,SpinOrbitals.δ,h.ne]
    have z : ‖m.a n (m.a n u)‖ = 0 := by
      have := congrArg (inner ℝ (m.a n (m.a n u))) (m.aa n n u); rw [inner_neg_right] at this; /-> this : inner ℝ ((m.a n) ((m.a n) u)) ((m.a n) ((m.a n) u)) = -inner ℝ ((m.a n) ((m.a n) u)) ((m.a n) ((m.a n) u)) -/ exact (by have t := self_eq_neg.1 this; rw [real_inner_self_eq_norm_sq] at t; /-> t : ‖(m.a n) ((m.a n) u)‖ ^ 2 = 0 -/ exact pow_eq_zero_iff two_ne_zero |>.1 t)
    have s (p) : ‖m.a n (m.a p u)‖ = ‖m.a p (m.a n u)‖ := by rw [m.aa,norm_neg]
    have A : ∑ p ∈ range n, ‖m.a p (m.c n u)‖^2 = ∑ p ∈ range n, (‖m.a p u‖^2-‖m.a p (m.a n u)‖^2) := sc fun p hp => by rw [ac hp,norm_neg,c,s]
    have B : ∑ p ∈ range n, ∑ q ∈ range n, ‖m.a q (m.a p (m.c n u))‖^2 = ∑ p ∈ range n, ∑ q ∈ range n, (‖m.a q (m.a p u)‖^2-‖m.a q (m.a p (m.a n u))‖^2) := sc fun p hp => sc fun q hq => by
      --> p : ℕ;  hp : p < n;  q : ℕ;  hq : q < n
      --> ⊢ ‖(m.a q) ((m.a p) ((m.c n) u))‖ ^ 2 = ‖(m.a q) ((m.a p) u)‖ ^ 2 - ‖(m.a q) ((m.a p) ((m.a n) u))‖ ^ 2
      rw [ac hp,map_neg,ac hq,neg_neg,c,m.aa n q,m.aa n p,map_neg,neg_neg]
    have a := h (m.c n u) k; have b := h (m.a n u) (k-1)
    --> a : 0 ≤ ∑ p ∈ range n, ∑ q ∈ range n, ‖(m.a q) ((m.a p) ((m.c n) u))‖ ^ 2 - 2 * (↑k - 1) * ∑ p ∈ range n, ‖(m.a p) ((m.c n) u)‖ ^ 2 + ↑k * (↑k - 1) * ‖(m.c n) u‖ ^ 2
    --> b : 0 ≤ ∑ p ∈ range n, ∑ q ∈ range n, ‖(m.a q) ((m.a p) ((m.a n) u))‖ ^ 2 - 2 * (↑(k - 1) - 1) * ∑ p ∈ range n, ‖(m.a p) ((m.a n) u)‖ ^ 2 + ↑(k - 1) * (↑(k - 1) - 1) * ‖(m.a n) u‖ ^ 2
    rw [A,B,c] at a; simp only [sum_sub_distrib] at a; push_cast at b
    --> a : 0 ≤ ∑ x ∈ range n, ∑ x_1 ∈ range n, ‖(m.a x_1) ((m.a x) u)‖ ^ 2 - ∑ x ∈ range n, ∑ x_1 ∈ range n, ‖(m.a x_1) ((m.a x) ((m.a n) u))‖ ^ 2 - 2 * (↑k - 1) * (∑ x ∈ range n, ‖(m.a x) u‖ ^ 2 - ∑ x ∈ range n, ‖(m.a x) ((m.a n) u)‖ ^ 2) + ↑k * (↑k - 1) * (‖u‖ ^ 2 - ‖(m.a n) u‖ ^ 2)
    --> b : 0 ≤ … - 2 * (↑k - 1 - 1) * … + (↑k - 1) * (↑k - 1 - 1) * ‖(m.a n) u‖ ^ 2
    simp only [sum_range_succ,sum_add_distrib,z]; rw [sc fun p _ => congrArg (·^2) (s p)]; /-> ⊢ 0 ≤ ∑ x ∈ range n, ∑ q ∈ range n, ‖(m.a q) ((m.a x) u)‖ ^ 2 + ∑ q ∈ range n, ‖(m.a q) ((m.a n) u)‖ ^ 2 + (∑ i ∈ range n, ‖(m.a i) ((m.a n) u)‖ ^ 2 + 0 ^ 2) - 2 * (↑k - 1) * (∑ p ∈ range n, ‖(m.a p) u‖ ^ 2 + ‖(m.a n) u‖ ^ 2) + ↑k * (↑k - 1) * ‖u‖ ^ 2 -/ linarith
lemma contr : psd Ln fun p r => 14*g1 m p r-∑ q ∈ range Ln, g2 m p q r q := by
  have A (a b) (hb : b < 2) := m.psd_contraction b (I := (range Ln).map ⟨(ix · b),fun _ _ h => by simpa [ix] using h⟩) (by simp only [mem_map]; rintro _ ⟨q,_,rfl⟩; show (2*q+b)%2 = b; omega) Ln (ix · a)
  --> A : ∀ (a b : ℕ), b < 2 → psd Ln fun i j => (↑(spinCount 15 9 b) - SpinOrbitals.δ (ix j a % 2) b) * m.γ (ix i a) (ix j a) - ∑ r ∈ map { toFun := fun x => ix x b, inj' := ⋯ } (range Ln), m.Γ (ix i a) r (ix j a) r
  refine psd_congr (psd_add (psd_add (A 0 0 (by omega)) (A 0 1 (by omega))) (psd_add (A 1 0 (by omega)) (A 1 1 (by omega)))) fun p _ r _ => ?_
  --> p : ℕ;  x✝¹ : p < Ln;  r : ℕ;  x✝ : r < Ln  ⊢ (long)
  simp [g1,g2,r2,sum_add_distrib,ix,spinCount,SpinOrbitals.δ]; ring
lemma hole : psd Ln fun p r => 2*kd p r-g1 m r p := by
  have A (v : ℕ → Fock) : psd Ln fun p r => inner ℝ (v p) (v r) := fun x => by
    --> v : ℕ → Fock;  x : ℕ → ℝ
    refine (real_inner_self_nonneg (x := ∑ p ∈ range Ln, x p • v p)).trans_eq ?_
    --> ⊢ inner ℝ (∑ p ∈ range Ln, x p • v p) (∑ p ∈ range Ln, x p • v p) = …
    rw [sum_inner]; simp only [inner_sum,real_inner_smul_left,real_inner_smul_right]; /-> ⊢ ∑ x_1 ∈ range Ln, ∑ x_2 ∈ range Ln, x x_2 * (x x_1 * inner ℝ (v x_1) (v x_2)) = ∑ x_1 ∈ range Ln, ∑ x_2 ∈ range Ln, x x_1 * inner ℝ (v x_1) (v x_2) * x x_2 -/ exact sc fun _ _ => sc fun _ _ => by ring
  refine psd_congr (psd_add (A fun p => m.c (ix p 0) m.Ψ) (A fun p => m.c (ix p 1) m.Ψ)) fun p _ r _ => ?_
  --> p : ℕ;  x✝¹ : p < Ln;  r : ℕ;  x✝ : r < Ln
  --> ⊢ inner ℝ ((m.c (ix p 0)) m.Ψ) ((m.c (ix r 0)) m.Ψ) + inner ℝ ((m.c (ix p 1)) m.Ψ) ((m.c (ix r 1)) m.Ψ) = 2 * kd p r - g1 m r p
  simp only [m.inner_c,m.normal,ixd,g1,r2,SpinOrbitals.γ]; /-> ⊢ kd p r * 1 - inner ℝ ((m.a (ix r 0)) m.Ψ) ((m.a (ix p 0)) m.Ψ) + (kd p r * 1 - inner ℝ ((m.a (ix r 1)) m.Ψ) ((m.a (ix p 1)) m.Ψ)) = 2 * kd p r - (inner ℝ ((m.a (ix r 0)) m.Ψ) ((m.a (ix p 0)) m.Ψ) + inner ℝ ((m.a (ix r 1)) m.Ψ) ((m.a (ix p 1)) m.Ψ)) -/ ring
lemma cG0 : 0 ≤ S4 (fun p q r s => (kd q s*g1 m p r+g2 m p s q r)*ZZ 0 p q r s)+2*S2 (fun p q => g1 m p q*zb p q)+∑ b ∈ range 2, ∑ k ∈ range (rk 0 b), f0 b k^2 := by
  have z (p q) : zb p q = ∑ b ∈ range 2, ∑ k ∈ range (rk 0 b), XF 0 b k p q*f0 b k := by
    rw [sum_eq_single_of_mem _ (mem_range.2 (pr22 p q)) (fun b _ h => by simp [XF,h.symm])]; /-> ⊢ zb p q = ∑ k ∈ range (rk 0 (pr2 p q)), XF 0 (pr2 p q) k p q * f0 (pr2 p q) k -/ simp [XF,zb]
  simp only [ZZe,z,mul_sum,S4sum,S2sum,← sum_add_distrib]; refine sum_nonneg fun b _ => sum_nonneg fun k _ => ?_
  --> b : ℕ;  x✝¹ : b ∈ range 2;  k : ℕ;  x✝ : k ∈ range (rk 0 b)
  --> ⊢ 0 ≤ ((S4 fun p q r s => (kd q s * g1 m p r + g2 m p s q r) * (XF 0 b k p q * XF 0 b k r s)) + 2 * S2 fun p q => g1 m p q * (XF 0 b k p q * f0 b k)) + f0 b k ^ 2
  refine (gram (fun p q => m.c (ix q 0) (m.a (ix p 0) m.Ψ)+m.c (ix q 1) (m.a (ix p 1) m.Ψ)) (XF 0 b k) (f0 b k • m.Ψ)).trans_eq ?_
  --> ⊢ ((S4 fun p q r s => inner ℝ ((m.c (ix q 0)) ((m.a (ix p 0)) m.Ψ) + (m.c (ix q 1)) ((m.a (ix p 1)) m.Ψ)) ((m.c (ix s 0)) ((m.a (ix r 0)) m.Ψ) + (m.c (ix s 1)) ((m.a (ix r 1)) m.Ψ)) * (XF 0 b k p q * XF 0 b k r s)) + 2 * S2 fun p q => XF 0 b k p q * inner ℝ ((m.c (ix q 0)) ((m.a (ix p 0)) m.Ψ) + (m.c (ix q 1)) ((m.a (ix p 1)) m.Ψ)) (f0 b k • m.Ψ)) + inner ℝ (f0 b k • m.Ψ) (f0 b k • m.Ψ) = …
  refine congrArg₂ _ (congrArg₂ _ (congrArg S4 ?_) (congrArg (2*S2 ·) ?_)) ?_
  --> ⊢ (fun p q r s => …) = …
  · ext p q r s; simp only [inner_add_left,inner_add_right,m.G,ixd,g1,g2,r2,fun x y a b => Ga m x y (ix r a) (ix q b)]; /-> p q r s : ℕ  ⊢ (long) -/ ring
  --> ⊢ (fun p q => …) = …
  · ext p q; simp only [real_inner_smul_right,inner_add_left]; simp only [m.adjoint,g1,r2,SpinOrbitals.γ]; /-> p q : ℕ  ⊢ XF 0 b k p q * (f0 b k * inner ℝ ((m.a (ix p 0)) m.Ψ) ((m.a (ix q 0)) m.Ψ) + f0 b k * inner ℝ ((m.a (ix p 1)) m.Ψ) ((m.a (ix q 1)) m.Ψ)) = (inner ℝ ((m.a (ix p 0)) m.Ψ) ((m.a (ix q 0)) m.Ψ) + inner ℝ ((m.a (ix p 1)) m.Ψ) ((m.a (ix q 1)) m.Ψ)) * (XF 0 b k p q * f0 b k) -/ ring
  --> ⊢ inner ℝ (f0 b k • m.Ψ) (f0 b k • m.Ψ) = f0 b k ^ 2
  · rw [real_inner_smul_left,real_inner_smul_right,m.normal]; /-> ⊢ f0 b k * (f0 b k * 1) = f0 b k ^ 2 -/ ring
lemma cG1 : 0 ≤ S4 fun p q r s => (3*(kd q s*g1 m p r)-2*g2 m p s r q-g2 m p s q r)*ZZ 1 p q r s := by
  let v (a b p q : ℕ) := m.c (ix q a) (m.a (ix p b) m.Ψ)
  have h := add_nonneg (gramZ 1 (v 0 1)) (gramZ 1 (v 1 0))
  --> h : 0 ≤ (S4 fun p q r s => inner ℝ (v 0 1 p q) (v 0 1 r s) * ZZ 1 p q r s) + S4 fun p q r s => inner ℝ (v 1 0 p q) (v 1 0 r s) * ZZ 1 p q r s
  refine (add_nonneg (gramZ 1 fun p q => v 0 0 p q-v 1 1 p q) (add_nonneg h h)).trans_eq ?_
  --> ⊢ (S4 fun p q r s => inner ℝ (v 0 0 p q - v 1 1 p q) (v 0 0 r s - v 1 1 r s) * ZZ 1 p q r s) + (((S4 fun p q r s => inner ℝ (v 0 1 p q) (v 0 1 r s) * ZZ 1 p q r s) + S4 fun p q r s => inner ℝ (v 1 0 p q) (v 1 0 r s) * ZZ 1 p q r s) + ((S4 fun p q r s => inner ℝ (v 0 1 p q) (v 0 1 r s) * ZZ 1 p q r s) + S4 fun p q r s => inner ℝ (v 1 0 p q) (v 1 0 r s) * ZZ 1 p q r s)) = …
  simp only [← S4a]; congr 1; ext p q r s
  --> p q r s : ℕ
  --> ⊢ inner ℝ (v 0 0 p q - v 1 1 p q) (v 0 0 r s - v 1 1 r s) * ZZ 1 p q r s + (inner ℝ (v 0 1 p q) (v 0 1 r s) * ZZ 1 p q r s + inner ℝ (v 1 0 p q) (v 1 0 r s) * ZZ 1 p q r s + (inner ℝ (v 0 1 p q) (v 0 1 r s) * ZZ 1 p q r s + inner ℝ (v 1 0 p q) (v 1 0 r s) * ZZ 1 p q r s)) = (3 * (kd q s * g1 m p r) - 2 * g2 m p s r q - g2 m p s q r) * ZZ 1 p q r s
  simp only [v,inner_sub_left,inner_sub_right,m.G,ixd,g1,g2,r2,fun x y a b => Ga m x y (ix r a) (ix q b)]; ring
lemma cQ : 0 ≤ S4 fun p q r s => (kd q s*(4*kd p r-2*g1 m p r)+kd p s*(g1 m q r-2*kd q r)-kd p r*(2*g1 m q s)+kd q r*g1 m p s+g2 m p q r s)*ZZ 2 p q r s := by
  have h (a b) := gramZ 2 fun p q => m.c (ix p a) (m.c (ix q b) m.Ψ)
  --> h : ∀ (a b : ℕ), 0 ≤ S4 fun p q r s => inner ℝ ((m.c (ix p a)) ((m.c (ix q b)) m.Ψ)) ((m.c (ix r a)) ((m.c (ix s b)) m.Ψ)) * ZZ 2 p q r s
  refine (add_nonneg (add_nonneg (h 0 0) (h 0 1)) (add_nonneg (h 1 0) (h 1 1))).trans_eq ?_
  simp only [← S4a]; congr 1; ext p q r s; rw [g2s,g1s m p r,g1s m q r,g1s m q s,g1s m p s]
  --> p q r s : ℕ  ⊢ (long)
  simp only [m.Q,ixd,g1,g2,r2]; ring
lemma sdp (F : Num.Facts) : 0 ≤ T0+S2 (fun p q => g1 m p q*ht p q)+S4 fun p q r s => g2 m p q r s*Tf p q r s := by
  obtain ⟨z0,z1,z2,z3,-⟩ := F.okZ
  --> z0 : 0 ≤ zN;  z1 : psd Ln fun p q => Zc p q;  z2 : psd Ln fun p q => Zh p q
  --> z3 : psd Ln fun p q => ht p q - T1 p q
  have a := cG0 m; have b := cG1 m; have c := cQ m
  --> a : 0 ≤ ((S4 fun p q r s => (kd q s * g1 m p r + g2 m p s q r) * ZZ 0 p q r s) + 2 * S2 fun p q => g1 m p q * zb p q) + ∑ b ∈ range 2, ∑ k ∈ range (rk 0 b), f0 b k ^ 2
  --> b : 0 ≤ S4 fun p q r s => (3 * (kd q s * g1 m p r) - 2 * g2 m p s r q - g2 m p s q r) * ZZ 1 p q r s
  --> c : 0 ≤ S4 fun p q r s => (kd q s * (4 * kd p r - 2 * g1 m p r) + kd p s * (g1 m q r - 2 * kd q r) - kd p r * (2 * g1 m q s) + kd q r * g1 m p s + g2 m p q r s) * ZZ 2 p q r s
  have d := psd_trace z1 (contr m) fun p _ r _ => by rw [g1s,sc fun q _ => g2s m p q r q]
  --> d : 0 ≤ ∑ i ∈ range Ln, ∑ j ∈ range Ln, Zc i j * (14 * g1 m i j - ∑ q ∈ range Ln, g2 m i q j q)
  have e := psd_trace z2 (hole m) fun p _ r _ => by rw [g1s,kd_comm]
  --> e : 0 ≤ ∑ i ∈ range Ln, ∑ j ∈ range Ln, Zh i j * (2 * kd i j - g1 m j i)
  have A (v : ℕ → Fock) : psd Ln fun p r => inner ℝ (v p) (v r) := fun x => by
    --> v : ℕ → Fock;  x : ℕ → ℝ
    refine (real_inner_self_nonneg (x := ∑ p ∈ range Ln, x p • v p)).trans_eq ?_
    --> ⊢ inner ℝ (∑ p ∈ range Ln, x p • v p) (∑ p ∈ range Ln, x p • v p) = …
    rw [sum_inner]; simp only [inner_sum,real_inner_smul_left,real_inner_smul_right]; exact sc fun _ _ => sc fun _ _ => by ring
  have f := psd_trace (B := g1 m) z3 (psd_congr (psd_add (A fun p => m.a (ix p 0) m.Ψ) (A fun p => m.a (ix p 1) m.Ψ)) fun _ _ _ _ => by rw [g1,r2]; rfl) fun _ _ _ _ => g1s _ _ _
  --> f : 0 ≤ ∑ i ∈ range Ln, ∑ j ∈ range Ln, (ht i j - T1 i j) * g1 m i j
  have g : 0 ≤ zN*(S2 (fun p q => g2 m p q p q)-28*∑ p ∈ range Ln, g1 m p p+210) := mul_nonneg z0 <| by
    --> ⊢ 0 ≤ (S2 fun p q => g2 m p q p q) - 28 * ∑ p ∈ range Ln, g1 m p p + 210
    have := numb m (2*Ln) m.Ψ 15
    --> this : 0 ≤ ∑ p ∈ range (2 * Ln), ∑ q ∈ range (2 * Ln), ‖(m.a q) ((m.a p) m.Ψ)‖ ^ 2 - 2 * (↑15 - 1) * ∑ p ∈ range (2 * Ln), ‖(m.a p) m.Ψ‖ ^ 2 + ↑15 * (↑15 - 1) * ‖m.Ψ‖ ^ 2
    simp only [← real_inner_self_eq_norm_sq,m.normal,ixs,sum_add_distrib] at this
    simp only [S2,g1,g2,r2,SpinOrbitals.γ,SpinOrbitals.Γ,sum_add_distrib]; push_cast at this; linarith
  have p1 (t) : S4 (fun p q r s => g2 m p s q r*ZZ t p q r s) = S4 fun p q r s => g2 m p q r s*ZZ t p r s q := by rw [s34,s23]
  have p2 : S4 (fun p q r s => g2 m p s r q*ZZ 1 p q r s) = S4 fun p q r s => g2 m p q r s*ZZ 1 p s r q := by rw [s34,s23,s34]
  simp only [add_mul,sub_mul,mul_assoc,S4a,S4s,S4m,k24,k13,k14,k23,p1,p2] at a b c
  --> a : 0 ≤ (((S2 fun p r => ∑ q ∈ range Ln, g1 m p r * ZZ 0 p q r q) + S4 fun p q r s => g2 m p q r s * ZZ 0 p r s q) + 2 * S2 fun p q => g1 m p q * zb p q) + …
  --> b : 0 ≤ ((3 * S2 fun p r => ∑ q ∈ range Ln, g1 m p r * ZZ 1 p q r q) - 2 * S4 fun p q r s => g2 m p q r s * ZZ 1 p s r q) - S4 fun p q r s => g2 m p q r s * ZZ 1 p r s q
  --> c : 0 ≤ ((((S2 fun p r => ∑ q ∈ range Ln, (4 * (kd p r * ZZ 2 p q r q) - 2 * (g1 m p r * ZZ 2 p q r q))) + S2 fun p r => ∑ q ∈ range Ln, (g1 m p r * ZZ 2 q p r q - 2 * (kd p r * ZZ 2 q p r q))) - S2 fun p r => ∑ q ∈ range Ln, 2 * (g1 m p r * ZZ 2 q p q r)) + S2 fun p r => ∑ q ∈ range Ln, g1 m p r * ZZ 2 p q q r) + S4 fun p q r s => g2 m p q r s * ZZ 2 p q r s
  have T (p q r s) : g2 m p q r s*Tf p q r s = g2 m p q r s*ZZ 0 p r s q-2*(g2 m p q r s*ZZ 1 p s r q)-g2 m p q r s*ZZ 1 p r s q+g2 m p q r s*ZZ 2 p q r s+kd q s*((zN*kd p r-Zc p r)*g2 m p q r s) := by unfold Tf; /-> ⊢ g2 m p q r s * (ZZ 0 p r s q - 2 * ZZ 1 p s r q - ZZ 1 p r s q + ZZ 2 p q r s + kd q s * (zN * kd p r - Zc p r)) = … -/ ring
  simp only [T,S4a,S4s,S4m,k24]
  --> ⊢ 0 ≤ … + (((((S4 fun p q r s => g2 m p q r s * ZZ 0 p r s q) - 2 * S4 fun p q r s => g2 m p q r s * ZZ 1 p s r q) - S4 fun p q r s => g2 m p q r s * ZZ 1 p r s q) + S4 fun p q r s => g2 m p q r s * ZZ 2 p q r s) + S2 fun p r => ∑ q ∈ range Ln, (zN * kd p r - Zc p r) * g2 m p q r q)
  have K (f : ℕ → ℕ → ℝ) : ∑ p ∈ range Ln, ∑ r ∈ range Ln, kd p r*f p r = ∑ p ∈ range Ln, f p p := sc fun _ h => kd_sum h _
  rw [sc fun p _ => sc fun r _ => show Zh p r*(2*kd p r-g1 m r p) = 2*(kd p r*Zh p r)-g1 m p r*Zh p r by rw [g1s]; ring] at e
  --> e : 0 ≤ ∑ i ∈ range Ln, ∑ i_1 ∈ range Ln, (2 * (kd i i_1 * Zh i i_1) - g1 m i i_1 * Zh i i_1)
  rw [sc fun p _ => sc fun r _ => show Zc p r*(14*g1 m p r-∑ q ∈ range Ln, g2 m p q r q) = 14*(g1 m p r*Zc p r)-Zc p r*∑ q ∈ range Ln, g2 m p q r q by ring] at d
  --> d : 0 ≤ ∑ i ∈ range Ln, ∑ i_1 ∈ range Ln, (14 * (g1 m i i_1 * Zc i i_1) - Zc i i_1 * ∑ q ∈ range Ln, g2 m i q i_1 q)
  simp only [mul_comm (ht _ _-_),T1,sum_add_distrib,sum_sub_distrib,← mul_sum,mul_add,mul_sub,mul_assoc,fun p r => mul_left_comm (g1 m p r),fun p r => mul_comm (g1 m p r) (kd p r),K] at f
  simp only [S2,T0,sub_mul,mul_assoc,sum_add_distrib,sum_sub_distrib,← mul_sum,K] at a b c d e g ⊢
  --> a : 0 ≤ (∑ x ∈ range Ln, ∑ x_1 ∈ range Ln, g1 m x x_1 * ∑ i ∈ range Ln, ZZ 0 x i x_1 i + …) + 2 * ∑ x ∈ range Ln, ∑ x_1 ∈ range Ln, g1 m x x_1 * zb x x_1 + …
  --> b : 0 ≤ (3 * ∑ x ∈ range Ln, ∑ x_1 ∈ range Ln, g1 m x x_1 * ∑ i ∈ range Ln, ZZ 1 x i x_1 i - …) - …
  --> d : 0 ≤ 14 * ∑ i ∈ range Ln, ∑ i_1 ∈ range Ln, g1 m i i_1 * Zc i i_1 - ∑ x ∈ range Ln, ∑ x_1 ∈ range Ln, Zc x x_1 * ∑ q ∈ range Ln, g2 m x q x_1 q
  --> e : 0 ≤ 2 * ∑ p ∈ range Ln, Zh p p - ∑ x ∈ range Ln, ∑ x_1 ∈ range Ln, g1 m x x_1 * Zh x x_1
  --> g : 0 ≤ zN * (∑ x ∈ range Ln, ∑ x_1 ∈ range Ln, g2 m x x_1 x x_1 - 28 * ∑ p ∈ range Ln, g1 m p p + 210)
  --> ⊢ 0 ≤ ∑ b ∈ range 2, ∑ k ∈ range (rk 0 b), f0 b k ^ 2 + (4 * ∑ i ∈ range Ln, ∑ i_1 ∈ range Ln, ZZ 2 i i_1 i i_1 - 2 * ∑ i ∈ range Ln, ∑ i_1 ∈ range Ln, ZZ 2 i i_1 i_1 i) + 2 * ∑ p ∈ range Ln, Zh p p + 210 * zN + ∑ x ∈ range Ln, ∑ x_1 ∈ range Ln, g1 m x x_1 * ht x x_1 + (… + (zN * ∑ p ∈ range Ln, ∑ i ∈ range Ln, g2 m p i p i - ∑ x ∈ range Ln, ∑ x_1 ∈ range Ln, Zc x x_1 * ∑ i ∈ range Ln, g2 m x i x_1 i))
  rw [sum_comm (f := fun p i => ZZ 2 i p p i)] at c
  linarith
end Z
end
end

-- Module Ba
section
noncomputable section
namespace Z
open QM Numerics Finset Real
open MeasureTheory
lemma p32m {a : ℝ} (h : 0 ≤ a) (b) : p32 a*p32 b = p32 (a*b) := by simp only [p32,sqrt_mul h]; ring
lemma pi3 (w) : π^3*p32 w = p32 (π^2*w) := by rw [← p32m (sq_nonneg _)]; simp only [p32,sqrt_sq pi_pos.le]; /-> ⊢ π ^ 3 * (w * √w) = π ^ 2 * π * (w * √w) -/ ring
def kg (g h : Gs) (t : ℝ) := π^3*p32 (1/(g.a*h.a+t*(g.a+h.a)))*exp (-(t*g.a*h.a*(1/(g.a*h.a+t*(g.a+h.a))))*dsq g.x g.y g.z h.x h.y h.z)
lemma kg0 (g h : Gs) : p32 (π/g.a)*p32 (π/h.a) = π^3*p32 (1/(g.a*h.a)) := by
  have := g.pos; rw [pi3,p32m (by positivity)]; congr 1; /-> this : 0 < g.a  ⊢ π / g.a * (π / h.a) = π ^ 2 * (1 / (g.a * h.a)) -/ ring
lemma kge (g h : Gs) {t} (ht : 0 ≤ t) : itr (fun r => exp (-t*r^2)) g.f h.f = g.c*h.c*kg g h t := by
  have := g.pos; have := h.pos
  --> this✝ : 0 < g.a;  this : 0 < h.a
  rcases ht.eq_or_lt with rfl|ht
  --> ht : 0 ≤ 0  ⊢ itr (fun r => rexp (-0 * r ^ 2)) g.f h.f = g.c * h.c * kg g h 0
  · simp only [kg,zero_mul,add_zero,← kg0]; simp [itr,integral_const_mul,integral_mul_const,Gs.int]; /-> ⊢ g.c * p32 (π / g.a) * (h.c * p32 (π / h.a)) = g.c * h.c * (p32 (π / g.a) * p32 (π / h.a)) -/ ring
  --> ht : 0 < t
  let k : Gs := ⟨h.a*t/(h.a+t),h.x,h.y,h.z,h.c*p32 (π/(h.a+t)),by positivity⟩
  have A (x : Space) : ∫ y, h.f y*exp (-t*‖x-y‖^2) = k.f x := by
    refine Eq.trans ?_ ((h.ov ⟨t,x 0,x 1,x 2,1,ht⟩).trans ?_)
    --> ⊢ … = ip h.f { a := t, x := x.ofLp 0, y := x.ofLp 1, z := x.ofLp 2, c := 1, pos := ht }.f
    · unfold ip; congr 1; ext y; rw [norm_sub_rev]; /-> y : Space  ⊢ h.f y * rexp (-t * ‖y - x‖ ^ 2) = h.f y * … y -/ simp [Gs.eq,nsq]
    --> ⊢ ap ovl h { a := t, x := x.ofLp 0, y := x.ofLp 1, z := x.ofLp 2, c := 1, pos := ht } = k.f x
    · simp only [ap,ovl,mco,Gs.eq,k,dsq,mul_one]; rw [mul_right_comm]; congr 2; /-> ⊢ -(h.a * t / (h.a + t)) * ((h.x - x.ofLp 0) ^ 2 + (h.y - x.ofLp 1) ^ 2 + (h.z - x.ofLp 2) ^ 2) = -(h.a * t / (h.a + t)) * ((x.ofLp 0 - h.x) ^ 2 + (x.ofLp 1 - h.y) ^ 2 + (x.ofLp 2 - h.z) ^ 2) -/ ring
  simp only [itr,mul_assoc,integral_const_mul,A]; refine (g.ov k).trans ?_
  --> ⊢ ap ovl g k = g.c * (h.c * kg g h t)
  have a : g.a*k.a/(g.a+k.a) = t*g.a*h.a*(1/(g.a*h.a+t*(g.a+h.a))) := by simp only [k]; field_simp; /-> ⊢ g.a * h.a + t * (g.a + h.a) = g.a * (h.a + t) + h.a * t -/ ring
  have b : π^3*p32 (1/(g.a*h.a+t*(g.a+h.a))) = p32 (π/(h.a+t))*p32 (π/(g.a+k.a)) := by rw [pi3,p32m (by positivity)]; congr 1; simp only [k]; field_simp; /-> ⊢ g.a * (h.a + t) + h.a * t = g.a * h.a + t * (g.a + h.a) -/ ring
  rw [ap,ovl,mco,a,kg,b]; simp only [k]; /-> ⊢ g.c * (h.c * p32 (π / (h.a + t))) * rexp (-(t * g.a * h.a * (1 / (g.a * h.a + t * (g.a + h.a)))) * dsq g.x g.y g.z h.x h.y h.z) * p32 (π / (g.a + h.a * t / (h.a + t))) = g.c * (h.c * (p32 (π / (h.a + t)) * p32 (π / (g.a + h.a * t / (h.a + t))) * rexp (-(t * g.a * h.a * (1 / (g.a * h.a + t * (g.a + h.a)))) * dsq g.x g.y g.z h.x h.y h.z))) -/ ring
lemma kgl (g h : Gs) {t} (ht : 0 ≤ t) : |kg g h t| ≤ p32 (π/g.a)*p32 (π/h.a) := by
  have := g.pos; have := h.pos
  --> this✝ : 0 < g.a;  this : 0 < h.a
  rw [kg0]; unfold kg p32 dsq; rw [abs_of_nonneg (by positivity)]
  --> ⊢ π ^ 3 * (1 / (g.a * h.a + t * (g.a + h.a)) * √(1 / (g.a * h.a + t * (g.a + h.a)))) * rexp (-(t * g.a * h.a * (1 / (g.a * h.a + t * (g.a + h.a)))) * ((g.x - h.x) ^ 2 + (g.y - h.y) ^ 2 + (g.z - h.z) ^ 2)) ≤ π ^ 3 * (1 / (g.a * h.a) * √(1 / (g.a * h.a)))
  refine (mul_le_of_le_one_right (by positivity) (exp_le_one_iff.2 (by rw [neg_mul,neg_nonpos]; positivity))).trans ?_
  --> ⊢ π ^ 3 * (1 / (g.a * h.a + t * (g.a + h.a)) * √(1 / (g.a * h.a + t * (g.a + h.a)))) ≤ π ^ 3 * (1 / (g.a * h.a) * √(1 / (g.a * h.a)))
  have : g.a*h.a ≤ g.a*h.a+t*(g.a+h.a) := le_add_of_nonneg_right (by positivity)
  gcongr
lemma UrS (F : Num.Facts) {E} [NormedAddCommGroup E] [NormedSpace ℝ E] [MeasurableSpace E] {f : E → ℝ} (h : Measurable f) : Slow fun x => Ur (f x) :=
  ⟨by unfold Ur; fun_prop,∑ j ∈ range nU, |uu j|,0,fun x => by
    --> ⊢ |Ur (f x)| ≤ (∑ j ∈ range nU, |uu j|) * (1 + ‖x‖) ^ 0
    rw [pow_zero,mul_one]; refine (abs_sum_le_sum_abs _ _).trans (sl fun j hj => ?_)
    --> j : ℕ;  hj : j < nU  ⊢ |uu j * rexp (-ut j * f x ^ 2)| ≤ |uu j|
    have := F.okU.2.1 j hj; rw [abs_mul]; /-> this : 0 ≤ ut j  ⊢ |uu j| * |rexp (-ut j * f x ^ 2)| ≤ |uu j| -/ exact mul_le_of_le_one_right (abs_nonneg _) (by simp; /-> ⊢ 0 ≤ ut j * f x ^ 2 -/ positivity)⟩
lemma Uge (F : Num.Facts) (g h : Gs) : itr Ur g.f h.f = g.c*h.c*∑ j ∈ range nU, uu j*kg g h (ut j) := by
  have I (j) (hj : j < nU) := itr_int (expS (E := Space) measurable_norm (F.okU.2.1 j hj)).weight g.rapid h.rapid
  --> I : ∀ j < nU, Integrable (fun p => g.f p.1 * h.f p.2 * rexp (-ut j * ‖p.1 - p.2‖ ^ 2)) volume
  rw [itr,← integral_prod _ (itr_int (UrS F (E := Space) measurable_norm).weight g.rapid h.rapid)]
  --> ⊢ ∫ (z : Space × Space), g.f z.1 * h.f z.2 * Ur ‖z.1 - z.2‖ ∂volume.prod volume = …
  simp only [Ur,mul_sum,mul_left_comm _ (uu _)]; refine (integral_finset_sum _ fun j hj => (I j (mem_range.1 hj)).const_mul _).trans (sc fun j hj => ?_)
  --> j : ℕ;  hj : j < nU
  --> ⊢ ∫ (a : Space × Space), uu j * (g.f a.1 * h.f a.2 * rexp (-ut j * ‖a.1 - a.2‖ ^ 2)) = uu j * (g.c * h.c * kg g h (ut j))
  rw [integral_const_mul,← kge g h (F.okU.2.1 j hj)]; /-> ⊢ uu j * ∫ (a : Space × Space), g.f a.1 * h.f a.2 * rexp (-ut j * ‖a.1 - a.2‖ ^ 2) = uu j * itr (fun r => rexp (-ut j * r ^ 2)) g.f h.f -/ exact congrArg _ (integral_prod _ (I j hj))
def LN : Eng := ⟨Lm,Lmo,Ln,Lne,Lnc,Lnp,Lci,Lcj,Lct,LpI,LpJ,Lpc,Lpx,fun i => ⟨La i,Lx i,Ly i,Lz i,Lc i,mxp _⟩,LC⟩
lemma RRe : Numerics.RR = LN.RR kf := rfl
lemma LR (F : Num.Facts) {p q r s} (hp : p < Ln) (hq : q < Ln) (hr : r < Ln) (hs : s < Ln) : |itr Ur (LN.orb p*LN.orb q) (LN.orb r*LN.orb s)-RR p q r s| ≤ 2e-11 := by
  rw [RRe]; refine (Eng.RR_near (e := LN) (ε := 1e-24) (L := 1000) F.okLE (fun i h => if_neg (not_lt.2 h)) (inv_itr (bil_itr (UrS F measurable_norm).weight)) (fun a ha b hb t => ?_) (by norm_num) (by norm_num) F.okE.2.2.1 hp hq hr hs).trans (by norm_num)
  --> a : ℕ;  ha : a < LN.nc;  b : ℕ;  hb : b < LN.nc;  t : ℕ
  --> ⊢ |itr Ur (LN.P a).f ((LN.P b).m t).f - kf a b t| ≤ 1e-24
  rw [Uge F,kf]; split_ifs with c
  --> c : Lq a * Lq b < tiny
  --> ⊢ |(LN.P a).c * ((LN.P b).m t).c * ∑ j ∈ range nU, uu j * kg (LN.P a) ((LN.P b).m t) (ut j) - 0| ≤ 1e-24
  · have p := p32p (LN.P a).pos; have q := p32p (LN.P b).pos
    --> hp : p✝ < Ln;  hq : q✝ < Ln;  p : 0 < p32 (π / (LN.P a).a);  q : 0 < p32 (π / (LN.P b).a)
    have : |∑ j ∈ range nU, uu j*kg (LN.P a) ((LN.P b).m t) (ut j)| ≤ 2000*(p32 (π/(LN.P a).a)*p32 (π/(LN.P b).a)) := by
      refine (abs_sum_le_sum_abs _ _).trans (le_trans ?_ (mul_le_mul_of_nonneg_right F.okE.2.1 (by positivity)))
      --> ⊢ ∑ i ∈ range nU, |uu i * kg (LN.P a) ((LN.P b).m t) (ut i)| ≤ (∑ j ∈ range nU, |uu j|) * …
      rw [sum_mul]; /-> ⊢ … ≤ ∑ i ∈ range nU, |uu i| * … -/ exact sl fun j hj => by rw [abs_mul]; /-> j : ℕ;  hj : j < nU  ⊢ |uu j| * |kg (LN.P a) ((LN.P b).m t) (ut j)| ≤ |uu j| * (p32 (π / (LN.P a).a) * p32 (π / (LN.P b).a)) -/ exact mul_le_mul_of_nonneg_left (kgl _ _ (F.okU.2.1 j hj)) (abs_nonneg _)
    rw [sub_zero,abs_mul]; refine (mul_le_mul_of_nonneg_left this (abs_nonneg _)).trans ?_
    --> ⊢ |(LN.P a).c * ((LN.P b).m t).c| * (2000 * (p32 (π / (LN.P a).a) * p32 (π / (LN.P b).a))) ≤ 1e-24
    change |(LN.P a).c| *p32 (π/(LN.P a).a)*(|(LN.P b).c| *p32 (π/(LN.P b).a)) < _ at c
    --> c : |(LN.P a).c| * p32 (π / (LN.P a).a) * (|(LN.P b).c| * p32 (π / (LN.P b).a)) < tiny
    unfold tiny at c; simp only [abs_mul,Gs.m]; /-> c : |(LN.P a).c| * p32 (π / (LN.P a).a) * (|(LN.P b).c| * p32 (π / (LN.P b).a)) < 5e-28  ⊢ |(LN.P a).c| * |(LN.P b).c| * (2000 * (p32 (π / (LN.P a).a) * p32 (π / (LN.P b).a))) ≤ 1e-24 -/ linarith
  --> c : ¬Lq a * Lq b < tiny
  --> ⊢ |(LN.P a).c * ((LN.P b).m t).c * ∑ j ∈ range nU, uu j * kg (LN.P a) ((LN.P b).m t) (ut j) - LPc a * LPc b * ku (ec a) (ec b) (dsq (LPx a) (LPy a) (LPz a) (LPx b) (LPy b) (sgn t * LPz b))| ≤ 1e-24
  · refine le_trans (le_of_eq (abs_eq_zero.2 (sub_eq_zero.2 ?_))) (by norm_num)
    --> ⊢ (LN.P a).c * ((LN.P b).m t).c * ∑ j ∈ range nU, uu j * kg (LN.P a) ((LN.P b).m t) (ut j) = LPc a * LPc b * ku (ec a) (ec b) (dsq (LPx a) (LPy a) (LPz a) (LPx b) (LPy b) (sgn t * LPz b))
    refine congrArg₂ _ rfl (sc fun j _ => ?_)
    --> j : ℕ;  x✝ : j < nU
    --> ⊢ … = U1 (ec a) (ec b) j * rexp (U2 (ec a) (ec b) j * dsq (LPx a) (LPy a) (LPz a) (LPx b) (LPy b) (sgn t * LPz b))
    simp only [U1,U2,F.okE.1 a ha,F.okE.1 b hb]; /-> ⊢ … = uu j * (π ^ 3 * p32 (uw (LPa a) (LPa b) j)) * rexp (-(ut j * LPa a * LPa b * uw (LPa a) (LPa b) j) * …) -/ exact (mul_assoc _ _ _).symm
lemma blk {d} {A B : ℕ → ℕ → ℕ} {R Rb T Rh W : ℕ → ℕ → ℝ} (h : psd d (fun k l => Rh k l-Rb k l-(d:ℝ)*1e-10*kd k l) ∧ psd d (fun k l => uT*((B k l:ℝ)-33554432)-T k l) ∧ psd d (fun k l => Rh k l-uR^2*uT*W (max k l) (min k l)-1e-12*kd k l))
    (hR : ∀ k l, Rh k l = uR*((A k l:ℝ)-2097152)) (sa : ∀ k l, A k l = A l k) (sb : ∀ k l, B k l = B l k)
    (hW : ∀ i j, j ≤ i → W i j = let P (j k : ℕ) : ℕ := ∑ l ∈ range d, A j l*B k l
      1073741824*((∑ k ∈ range d, A i k*(P j k/1073741824) : ℕ):ℝ)+((∑ k ∈ range d, A i k*(P j k%1073741824) : ℕ):ℝ)-2097152*(∑ k ∈ range d, (P i k:ℝ)+∑ k ∈ range d, (P j k:ℝ))+2097152^2*(∑ k ∈ range d, ∑ l ∈ range d, (B k l:ℝ))-33554432*((∑ k ∈ range d, ((A i k:ℝ)-2097152))*∑ k ∈ range d, ((A j k:ℝ)-2097152)))
    (n : ∀ k < d, ∀ l < d, |R k l-Rb k l| ≤ 1e-10) (y) : ∃ x, quad d T y ≤ 2*∑ k ∈ range d, x k*y k-quad d R x := by
  let T' (k l : ℕ) := uT*((B k l:ℝ)-33554432)
  have w1 (i j) (c : j ≤ i) : uR^2*uT*W i j = ∑ k ∈ range d, ∑ l ∈ range d, Rh i k*T' k l*Rh j l := by
    have e (P : ℕ → ℕ) : 1073741824*((∑ k ∈ range d, A i k*(P k/1073741824) : ℕ):ℝ)+((∑ k ∈ range d, A i k*(P k%1073741824) : ℕ):ℝ) = ((∑ k ∈ range d, A i k*P k : ℕ):ℝ) := by
      norm_cast; rw [mul_sum,← sum_add_distrib]; /-> ⊢ ∑ x ∈ range d, (1073741824 * (A i x * (P x / 1073741824)) + A i x * (P x % 1073741824)) = ∑ k ∈ range d, A i k * P k -/ exact sum_congr rfl fun k _ => by rw [mul_left_comm,← mul_add,Nat.div_add_mod]
    rw [hW i j c]; dsimp only; rw [e,sum_mul_sum]; push_cast; rw [sum_comm (f := fun k l => (A i l:ℝ)*B k l)]
    --> ⊢ uR ^ 2 * uT * (∑ x ∈ range d, ↑(A i x) * ∑ x_1 ∈ range d, ↑(A j x_1) * ↑(B x x_1) - 2097152 * (∑ y ∈ range d, ∑ x ∈ range d, ↑(A i y) * ↑(B x y) + ∑ x ∈ range d, ∑ x_1 ∈ range d, ↑(A j x_1) * ↑(B x x_1)) + 2097152 ^ 2 * ∑ k ∈ range d, ∑ l ∈ range d, ↑(B k l) - 33554432 * ∑ i_1 ∈ range d, ∑ j_1 ∈ range d, (↑(A i i_1) - 2097152) * (↑(A j j_1) - 2097152)) = …
    simp only [mul_sum,← sum_add_distrib,← sum_sub_distrib]; /-> ⊢ ∑ x ∈ range d, ∑ i_1 ∈ range d, uR ^ 2 * uT * (↑(A i x) * (↑(A j i_1) * ↑(B x i_1)) - 2097152 * (↑(A i x) * ↑(B i_1 x) + ↑(A j i_1) * ↑(B x i_1)) + 2097152 ^ 2 * ↑(B x i_1) - 33554432 * ((↑(A i x) - 2097152) * (↑(A j i_1) - 2097152))) = … -/ exact sc fun k _ => sc fun l _ => by simp only [hR,T']; rw [sb l k]; /-> k : ℕ;  x✝¹ : k < d;  l : ℕ;  x✝ : l < d  ⊢ uR ^ 2 * uT * (↑(A i k) * (↑(A j l) * ↑(B k l)) - 2097152 * (↑(A i k) * ↑(B k l) + ↑(A j l) * ↑(B k l)) + 2097152 ^ 2 * ↑(B k l) - 33554432 * ((↑(A i k) - 2097152) * (↑(A j l) - 2097152))) = uR * (↑(A i k) - 2097152) * (uT * (↑(B k l) - 33554432)) * (uR * (↑(A j l) - 2097152)) -/ ring
  have w2 (i j) : uR^2*uT*W (max i j) (min i j) = ∑ k ∈ range d, ∑ l ∈ range d, Rh i k*T' k l*Rh j l := by
    rcases le_total j i with c|c
    --> c : j ≤ i
    · simpa [c] using w1 i j c
    --> c : i ≤ j
    rw [max_eq_right c,min_eq_left c,w1 j i c,sum_comm]; /-> ⊢ ∑ y ∈ range d, ∑ x ∈ range d, Rh j x * T' x y * Rh i y = … -/ exact sc fun k _ => sc fun l _ => by simp only [T']; rw [sb l k]; /-> k : ℕ;  x✝¹ : k < d;  l : ℕ;  x✝ : l < d  ⊢ Rh j l * (uT * (↑(B k l) - 33554432)) * Rh i k = Rh i k * (uT * (↑(B k l) - 33554432)) * Rh j l -/ ring
  let M (x : ℕ → ℝ) (k : ℕ) := ∑ i ∈ range d, x i*Rh i k
  have q (x) : quad d Rh x = ∑ k ∈ range d, x k*M x k := by rw [quad,sum_comm]; /-> ⊢ ∑ y ∈ range d, ∑ x_1 ∈ range d, x x_1 * Rh x_1 y * x y = ∑ k ∈ range d, x k * M x k -/ exact sc fun _ _ => by rw [← sum_mul,mul_comm]
  have K (x) : quad d T' (M x)+1e-12*quad d kd x ≤ quad d Rh x := by
    have := quad_nonneg h.2.2 x; simp only [w2] at this; rw [quad_sub,quad_sub,quad_mul] at this
    --> this : 0 ≤ quad d Rh x - quad d (fun k l => ∑ k_1 ∈ range d, ∑ l_1 ∈ range d, Rh k k_1 * T' k_1 l_1 * Rh l l_1) x - 1e-12 * quad d kd x
    have e : quad d T' (M x) = quad d (fun i j => ∑ k ∈ range d, ∑ l ∈ range d, Rh i k*T' k l*Rh j l) x := quad_conj _ _ _
    linarith
  have cg {x y : ℕ → ℝ} (h : ∀ k < d, x k = y k) : quad d T' x = quad d T' y := sc fun k a => sc fun l b => by rw [h k a,h l b]
  let N : Matrix (Fin d) (Fin d) ℝ := .of fun i k => Rh i k
  let E (v : Fin d → ℝ) (k : ℕ) := if h : k < d then v ⟨k,h⟩ else 0
  have ME (v k) (h : k < d) : M (E v) k = N.vecMulLinear v ⟨k,h⟩ := by simp [M,E,N,sum_range,Matrix.vecMul,dotProduct]
  obtain ⟨v,hv⟩ := LinearMap.surjective_of_injective (f := N.vecMulLinear) ((injective_iff_map_eq_zero _).2 fun v hv => by
    --> v : Fin d → ℝ;  hv : N.vecMulLinear v = 0  ⊢ v = 0
    have z (k) (h : k < d) : M (E v) k = 0 := by rw [ME v k h,hv]; /-> ⊢ 0 ⟨k, h⟩ = 0 -/ rfl
    have := K (E v); rw [cg z,q,sc fun k h => congrArg (E v k*·) (z k h),quad_kd] at this
    --> this : (quad d T' fun k => 0) + 1e-12 * ∑ i ∈ range d, E v i ^ 2 ≤ ∑ i ∈ range d, E v i * 0
    simp only [quad,mul_zero,sum_const_zero] at this; ext i
    --> this : 0 + 1e-12 * ∑ i ∈ range d, E v i ^ 2 ≤ 0;  i : Fin d  ⊢ v i = 0 i
    have b := single_le_sum (f := fun i => E v i^2) (fun _ _ => sq_nonneg _) (mem_range.2 i.2)
    --> b : E v ↑i ^ 2 ≤ ∑ x ∈ range d, E v x ^ 2
    have : E v i^2 ≤ 0 := by linarith
    simpa [E] using this) (fun k => y k)
  --> v : Fin d → ℝ;  hv : N.vecMulLinear v = fun k => y ↑k
  have z (k) (h : k < d) : M (E v) k = y k := by rw [ME v k h,hv]
  have a := K (E v); have b := q (E v); rw [cg z] at a; rw [sc fun k h => congrArg (E v k*·) (z k h)] at b
  --> a : quad d T' y + 1e-12 * quad d kd (E v) ≤ quad d Rh (E v)
  --> b : quad d Rh (E v) = ∑ i ∈ range d, E v i * y i
  have c := quad_nonneg h.1 (E v); rw [quad_sub,quad_sub,quad_mul] at c
  --> c : 0 ≤ quad d Rh (E v) - quad d Rb (E v) - ↑d * 1e-10 * quad d kd (E v)
  have e : quad d T y ≤ quad d T' y := quad_le h.2.1 y
  have f := quad_near n (E v); have : 0 ≤ quad d kd (E v) := by rw [quad_kd]; /-> f : quad d R (E v) ≤ quad d Rb (E v) + ↑d * 1e-10 * quad d kd (E v)  ⊢ 0 ≤ ∑ i ∈ range d, E v i ^ 2 -/ positivity
  --> f : quad d R (E v) ≤ quad d Rb (E v) + ↑d * 1e-10 * quad d kd (E v)
  exact ⟨E v,by linarith⟩
def AU (p q r s : ℕ) := itr Ur (LN.orb p*LN.orb r) (LN.orb q*LN.orb s)
def RB (b s k l : ℕ) := bs b s k*bs b s l*(2*(AU (bp b k) (bq b k) (bp b l) (bq b l)+sgn s*AU (bp b k) (bq b k) (bq b l) (bp b l)))
def Ts (p q r s : ℕ) := Tf p q r s+Tf q p s r
def TB (b s k l : ℕ) := bw b k*bw b l*(Ts (bp b k) (bq b k) (bp b l) (bq b l)+sgn s*Ts (bp b k) (bq b k) (bq b l) (bp b l))/(2*bs b s k*bs b s l)
lemma blks (F : Num.Facts) (b s) (hb : b < 2) (hs : s < 2) (y) : ∃ x, quad (bd b) (TB b s) y ≤ 2*∑ k ∈ range (bd b), x k*y k-quad (bd b) (RB b s) x := by
  have n : ∀ k < bd b, ∀ l < bd b, |RB b s k l-bs b s k*bs b s l*(2*(RR (bp b k) (bp b l) (bq b k) (bq b l)+sgn s*RR (bp b k) (bq b l) (bq b k) (bp b l)))| ≤ 1e-10 := fun k hk l hl => by
    --> k : ℕ;  hk : k < bd b;  l : ℕ;  hl : l < bd b
    --> ⊢ |RB b s k l - bs b s k * bs b s l * (2 * (RR (bp b k) (bp b l) (bq b k) (bq b l) + sgn s * RR (bp b k) (bq b l) (bq b k) (bp b l)))| ≤ 1e-10
    obtain ⟨p,q,-⟩ := F.okP.1 b hb k hk; obtain ⟨r,t,-⟩ := F.okP.1 b hb l hl
    --> p : bp b k < Ln;  q : bq b k < Ln;  r : bp b l < Ln;  t : bq b l < Ln
    have a := Eng.near2 s (LR F p r q t) (LR F p t q r)
    --> a : |itr Ur (LN.orb (bp b k) * LN.orb (bp b l)) (LN.orb (bq b k) * LN.orb (bq b l)) + sgn s * itr Ur (LN.orb (bp b k) * LN.orb (bq b l)) (LN.orb (bq b k) * LN.orb (bp b l)) - (RR (bp b k) (bp b l) (bq b k) (bq b l) + sgn s * RR (bp b k) (bq b l) (bq b k) (bp b l))| ≤ 2 * 2e-11
    have c := F.okE.2.2.2 b hb s hs k hk; have d := F.okE.2.2.2 b hb s hs l hl
    --> c : |bs b s k| ≤ 1;  d : |bs b s l| ≤ 1
    rw [RB,← mul_sub,← mul_sub,abs_mul,abs_mul,abs_mul]; unfold AU; grw [a,c,d]; /-> ⊢ 1 * 1 * (|2| * (2 * 2e-11)) ≤ 1e-10 -/ norm_num
  interval_cases b <;> interval_cases s
  --> hb hs : 0 < 2
  --> n : ∀ k < bd 0, ∀ l < bd 0, |RB 0 0 k l - bs 0 0 k * bs 0 0 l * (2 * (RR (bp 0 k) (bp 0 l) (bq 0 k) (bq 0 l) + sgn 0 * RR (bp 0 k) (bq 0 l) (bq 0 k) (bp 0 l)))| ≤ 1e-10
  --> ⊢ ∃ x, quad (bd 0) (TB 0 0) y ≤ 2 * ∑ k ∈ range (bd 0), x k * y k - quad (bd 0) (RB 0 0) x
  · exact blk (A := An_00) (B := Bn_00) (W := Wn_00) (Rh := Rh_00) (Rb := Rb_00) (T := Tb_00) F.okW00 (fun _ _ => rfl) (fun k l => by unfold An_00; rw [max_comm,min_comm]) (fun k l => by unfold Bn_00; rw [max_comm,min_comm]) (fun _ _ h => if_pos h) n y
  --> hb : 0 < 2;  hs : 1 < 2
  --> n : ∀ k < bd 0, ∀ l < bd 0, |RB 0 1 k l - bs 0 1 k * bs 0 1 l * (2 * (RR (bp 0 k) (bp 0 l) (bq 0 k) (bq 0 l) + sgn 1 * RR (bp 0 k) (bq 0 l) (bq 0 k) (bp 0 l)))| ≤ 1e-10
  --> ⊢ ∃ x, quad (bd 0) (TB 0 1) y ≤ 2 * ∑ k ∈ range (bd 0), x k * y k - quad (bd 0) (RB 0 1) x
  · exact blk (A := An_01) (B := Bn_01) (W := Wn_01) (Rh := Rh_01) (Rb := Rb_01) (T := Tb_01) F.okW01 (fun _ _ => rfl) (fun k l => by unfold An_01; rw [max_comm,min_comm]) (fun k l => by unfold Bn_01; rw [max_comm,min_comm]) (fun _ _ h => if_pos h) n y
  --> hb : 1 < 2;  hs : 0 < 2
  --> n : ∀ k < bd 1, ∀ l < bd 1, |RB 1 0 k l - bs 1 0 k * bs 1 0 l * (2 * (RR (bp 1 k) (bp 1 l) (bq 1 k) (bq 1 l) + sgn 0 * RR (bp 1 k) (bq 1 l) (bq 1 k) (bp 1 l)))| ≤ 1e-10
  --> ⊢ ∃ x, quad (bd 1) (TB 1 0) y ≤ 2 * ∑ k ∈ range (bd 1), x k * y k - quad (bd 1) (RB 1 0) x
  · exact blk (A := An_10) (B := Bn_10) (W := Wn_10) (Rh := Rh_10) (Rb := Rb_10) (T := Tb_10) F.okW10 (fun _ _ => rfl) (fun k l => by unfold An_10; rw [max_comm,min_comm]) (fun k l => by unfold Bn_10; rw [max_comm,min_comm]) (fun _ _ h => if_pos h) n y
  --> hb hs : 1 < 2
  --> n : ∀ k < bd 1, ∀ l < bd 1, |RB 1 1 k l - bs 1 1 k * bs 1 1 l * (2 * (RR (bp 1 k) (bp 1 l) (bq 1 k) (bq 1 l) + sgn 1 * RR (bp 1 k) (bq 1 l) (bq 1 k) (bp 1 l)))| ≤ 1e-10
  --> ⊢ ∃ x, quad (bd 1) (TB 1 1) y ≤ 2 * ∑ k ∈ range (bd 1), x k * y k - quad (bd 1) (RB 1 1) x
  · exact blk (A := An_11) (B := Bn_11) (W := Wn_11) (Rh := Rh_11) (Rb := Rb_11) (T := Tb_11) F.okW11 (fun _ _ => rfl) (fun k l => by unfold An_11; rw [max_comm,min_comm]) (fun k l => by unfold Bn_11; rw [max_comm,min_comm]) (fun _ _ h => if_pos h) n y
def PP (p q : ℕ) (y : Config 2) := LN.orb p (y 0)*LN.orb q (y 1)
@[fun_prop] lemma PPR (p q) : Rapid (PP p q) := (LN.orbR p).pair (LN.orbR q)
lemma baz (F : Num.Facts) {u : Config 2 → ℝ} (hu : Test u) : S4 (fun p q r s => Ts p q r s*((∫ y, PP p q y*u y)*∫ y, PP r s y*u y)) ≤ ∫ y, Wr ‖y 0-y 1‖*u y^2 := by
  obtain ⟨U,hU⟩ : ∃ U : Config 2 → ℝ, U = fun y => Ur ‖y 0-y 1‖ := ⟨_,rfl⟩
  have US : Slow U := hU ▸ UrS F (by fun_prop)
  have mi := inv_itr (bil_itr (K := Ur) (UrS F measurable_norm).weight)
  --> mi : Mir (itr Ur)
  have rr (p q) := rmul (LN.orbR p) (LN.orbR q)
  --> rr : ∀ (p q : ℕ), Rapid (LN.orb p * LN.orb q)
  have au (p q r s) : ∫ y, U y*PP p q y*PP r s y = AU p q r s := by
    rw [(integral_two_particles (by fun_prop)).1]; unfold AU itr; congr 1; ext x; congr 1; ext y; simp [hU,PP]; /-> x y : Space  ⊢ Ur ‖x - y‖ * (LN.orb p x * LN.orb q y) * (LN.orb r x * LN.orb s y) = LN.orb p x * LN.orb r x * (LN.orb q y * LN.orb s y) * Ur ‖x - y‖ -/ ring
  have ax (p q r s) : AU q p s r = AU p q r s := mi.symm (rr _ _) (rr _ _)
  have az {p q r s} (h : pr2 p q ≠ pr2 r s) : AU p q r s = 0 := mi.zero ((LN.orbP p).mul (LN.orbP r)) ((LN.orbP q).mul (LN.orbP s)) (rr _ _) (rr _ _) (by rw [show LN.par = Lpar from rfl]; unfold pr2 at h; /-> p q r s : ℕ;  h : (Lpar p + Lpar q) % 2 ≠ (Lpar r + Lpar s) % 2  ⊢ (Lpar p + Lpar r) % 2 % 2 ≠ (Lpar q + Lpar s) % 2 % 2 -/ omega)
  have pc (p q) : pr2 p q = pr2 q p := by simp [pr2,add_comm]
  have tz {p q r s} (hp : p < Ln) (hr : r < Ln) (h : pr2 p q ≠ pr2 r s) : Tf p q r s = 0 := by
    have z {t p q r s} (h : pr2 p q ≠ pr2 r s) : ZZ t p q r s = 0 := by simp [ZZ,h]
    unfold pr2 at h z; rw [Tf,z (by omega),z (by omega),z (by omega),z (by omega)]
    --> h : (Lpar p + Lpar q) % 2 ≠ (Lpar r + Lpar s) % 2
    --> z : ∀ {t p q r s : ℕ}, (Lpar p + Lpar q) % 2 ≠ (Lpar r + Lpar s) % 2 → ZZ t p q r s = 0
    --> ⊢ 0 - 2 * 0 - 0 + 0 + kd q s * (zN * kd p r - Zc p r) = 0
    by_cases c : q = s
    --> c : q = s
    · subst c; have n : Lpar p ≠ Lpar r := by omega
      --> h : (Lpar p + Lpar q) % 2 ≠ (Lpar r + Lpar q) % 2
      --> ⊢ 0 - 2 * 0 - 0 + 0 + kd q q * (zN * kd p r - Zc p r) = 0
      simp [kd,(F.okZ.2.2.2.2 p hp r hr).resolve_left n,ne_of_apply_ne _ n]
    --> c : ¬q = s
    simp [kd,c]
  let c (p q : ℕ) := ∫ y, PP p q y*u y
  let Φ (b s k : ℕ) (y : Config 2) := bs b s k*(PP (bp b k) (bq b k) y+sgn s*PP (bq b k) (bp b k) y)
  let Y (b s k : ℕ) := bs b s k*(c (bp b k) (bq b k)+sgn s*c (bq b k) (bp b k))
  have fy (b s k) : ∫ y, Φ b s k y*u y = Y b s k := by
    simp only [Φ,mul_assoc,add_mul]; /-> ⊢ ∫ (y : Config 2), bs b s k * (PP (bp b k) (bq b k) y * u y + sgn s * (PP (bq b k) (bp b k) y * u y)) = Y b s k -/ rw [integral_const_mul,integral_add (by fun_prop) (by fun_prop),integral_const_mul]
  have ff {b s k e t l} (hb : b < 2) (hs : s < 2) (hk : k < bd b) (he : e < 2) (ht : t < 2) (hl : l < bd e) : ∫ y, U y*Φ b s k y*Φ e t l y = if b = e then if s = t then RB b s k l else 0 else 0 := by
    have X (p q r v) (a b c d : ℝ) : ∫ y, U y*(a*(PP p q y+c*PP q p y))*(b*(PP r v y+d*PP v r y)) = a*b*(AU p q r v+c*d*AU q p v r+d*AU p q v r+c*AU q p r v) := by
      simp only [← au,← integral_const_mul]; rw [← integral_add (by fun_prop) (by fun_prop),← integral_add (by fun_prop) (by fun_prop),← integral_add (by fun_prop) (by fun_prop),← integral_const_mul]; congr 1; ext y; /-> y : Config 2  ⊢ … = a * b * (U y * PP p q y * PP r v y + c * d * (U y * PP q p y * PP v r y) + d * (U y * PP p q y * PP v r y) + c * (U y * PP q p y * PP r v y)) -/ ring
    simp only [Φ]; rw [X,ax (bp b k) (bq b k),ax (bp b k) (bq b k)]; split_ifs with x y
    --> x : b = e;  y : s = t
    --> ⊢ bs b s k * bs e t l * (AU (bp b k) (bq b k) (bp e l) (bq e l) + sgn s * sgn t * AU (bp b k) (bq b k) (bp e l) (bq e l) + sgn t * AU (bp b k) (bq b k) (bq e l) (bp e l) + sgn s * AU (bp b k) (bq b k) (bq e l) (bp e l)) = RB b s k l
    · subst x y; rw [sgn_sq,RB]; /-> he : b < 2;  hl : l < bd b;  ht : s < 2  ⊢ bs b s k * bs b s l * (AU (bp b k) (bq b k) (bp b l) (bq b l) + 1 * AU (bp b k) (bq b k) (bp b l) (bq b l) + sgn s * AU (bp b k) (bq b k) (bq b l) (bp b l) + sgn s * AU (bp b k) (bq b k) (bq b l) (bp b l)) = bs b s k * bs b s l * (2 * (AU (bp b k) (bq b k) (bp b l) (bq b l) + sgn s * AU (bp b k) (bq b k) (bq b l) (bp b l))) -/ ring
    --> x : b = e;  y : ¬s = t
    --> ⊢ bs b s k * bs e t l * (AU (bp b k) (bq b k) (bp e l) (bq e l) + sgn s * sgn t * AU (bp b k) (bq b k) (bp e l) (bq e l) + sgn t * AU (bp b k) (bq b k) (bq e l) (bp e l) + sgn s * AU (bp b k) (bq b k) (bq e l) (bp e l)) = 0
    · interval_cases s <;> interval_cases t <;> simp at y ⊢
    --> x : ¬b = e
    --> ⊢ bs b s k * bs e t l * (AU (bp b k) (bq b k) (bp e l) (bq e l) + sgn s * sgn t * AU (bp b k) (bq b k) (bp e l) (bq e l) + sgn t * AU (bp b k) (bq b k) (bq e l) (bp e l) + sgn s * AU (bp b k) (bq b k) (bq e l) (bp e l)) = 0
    · have n := x; rw [← (F.okP.1 b hb k hk).2.2.1,← (F.okP.1 e he l hl).2.2.1] at n
      --> n : ¬pr2 (bp b k) (bq b k) = pr2 (bp e l) (bq e l)
      rw [az n]; rw [pc (bp e l)] at n; /-> n : ¬pr2 (bp b k) (bq b k) = pr2 (bq e l) (bp e l)  ⊢ bs b s k * bs e t l * (0 + sgn s * sgn t * 0 + … + …) = 0 -/ simp [az n]
  choose! x hx using fun b s hb hs => blks F b s hb hs (Y b s)
  --> x : ℕ → ℕ → ℕ → ℝ
  --> hx : ∀ (b s : ℕ), b < 2 → s < 2 → quad (bd b) (TB b s) (Y b s) ≤ 2 * ∑ k ∈ range (bd b), x b s k * Y b s k - quad (bd b) (RB b s) (x b s)
  have sp (f : ℕ → ℕ → ℝ) : ∑ p ∈ range Ln, ∑ q ∈ range Ln, f p q = ∑ b ∈ range 2, ∑ k ∈ range (bd b), bw b k*(f (bp b k) (bq b k)+f (bq b k) (bp b k)) := by
    have := sc fun p hp => sc fun q hq => congrArg (·*f p q) (F.okP.2 p hp q hq)
    --> this : ∑ i ∈ range Ln, ∑ i_1 ∈ range Ln, (∑ b ∈ range 2, ∑ k ∈ range (bd b), bw b k * (kd (bp b k) i * kd (bq b k) i_1 + kd (bq b k) i * kd (bp b k) i_1)) * f i i_1 = ∑ i ∈ range Ln, ∑ i_1 ∈ range Ln, 1 * f i i_1
    simp only [one_mul,sum_mul] at this; rw [← this]; refine (S2sum _ _).trans (sc fun b hb => (S2sum _ _).trans (sc fun k hk => ?_))
    --> this : ∑ x ∈ range Ln, ∑ x_1 ∈ range Ln, ∑ x_2 ∈ range 2, ∑ i ∈ range (bd x_2), bw x_2 i * (kd (bp x_2 i) x * kd (bq x_2 i) x_1 + kd (bq x_2 i) x * kd (bp x_2 i) x_1) * f x x_1 = ∑ x ∈ range Ln, ∑ x_1 ∈ range Ln, f x x_1
    --> b : ℕ;  hb : b < 2;  k : ℕ;  hk : k < bd b
    --> ⊢ (S2 fun x x_1 => bw b k * (kd (bp b k) x * kd (bq b k) x_1 + kd (bq b k) x * kd (bp b k) x_1) * f x x_1) = …
    obtain ⟨p,q,-⟩ := F.okP.1 b hb k hk
    --> p : bp b k < Ln;  q : bq b k < Ln
    simp only [S2,mul_assoc,add_mul,← mul_sum,sum_add_distrib,kd_sum p,kd_sum q]
  have T : S4 (fun p q r s => Ts p q r s*(c p q*c r s)) = ∑ b ∈ range 2, ∑ s ∈ range 2, quad (bd b) (TB b s) (Y b s) := by
    rw [S4,sp]; refine sc fun b hb => ?_
    --> b : ℕ;  hb : b < 2
    --> ⊢ ∑ k ∈ range (bd b), bw b k * (∑ r ∈ range Ln, ∑ s ∈ range Ln, Ts (bp b k) (bq b k) r s * (c (bp b k) (bq b k) * c r s) + ∑ r ∈ range Ln, ∑ s ∈ range Ln, Ts (bq b k) (bp b k) r s * (c (bq b k) (bp b k) * c r s)) = …
    unfold quad; rw [r2,← sum_add_distrib]; refine sc fun k hk => ?_
    --> k : ℕ;  hk : k < bd b
    --> ⊢ … = ∑ j ∈ range (bd b), Y b 0 k * TB b 0 k j * Y b 0 j + ∑ j ∈ range (bd b), Y b 1 k * TB b 1 k j * Y b 1 j
    obtain ⟨p,q,pq,z⟩ := F.okP.1 b hb k hk
    --> p : bp b k < Ln;  q : bq b k < Ln;  pq : pr2 (bp b k) (bq b k) = b;  z : ∀ s < 2, bs b s k ≠ 0
    rw [sp,sp,← sum_add_distrib,sum_eq_single_of_mem b (mem_range.2 hb)]
    · rw [← sum_add_distrib,← sum_add_distrib,mul_sum]; refine sc fun l hl => ?_
      --> l : ℕ;  hl : l < bd b  ⊢ (long)
      have w := (F.okP.1 b hb l hl).2.2.2
      --> w : ∀ s < 2, bs b s l ≠ 0  ⊢ (long)
      have := z 0 (by omega); have := z 1 (by omega); have := w 0 (by omega); have := w 1 (by omega)
      --> this✝² : bs b 0 k ≠ 0;  this✝¹ : bs b 1 k ≠ 0;  this✝ : bs b 0 l ≠ 0;  this : bs b 1 l ≠ 0  ⊢ (long)
      simp only [TB,Y,Ts,sgn0,sgn1]; field_simp; ring
    · intro e he n; rw [← sum_add_distrib]; refine sum_eq_zero fun l hl => ?_
      --> e : ℕ;  he : e ∈ range 2;  n : e ≠ b;  l : ℕ;  hl : l ∈ range (bd e)
      --> ⊢ bw e l * (Ts (bp b k) (bq b k) (bp e l) (bq e l) * (c (bp b k) (bq b k) * c (bp e l) (bq e l)) + Ts (bp b k) (bq b k) (bq e l) (bp e l) * (c (bp b k) (bq b k) * c (bq e l) (bp e l))) + bw e l * (Ts (bq b k) (bp b k) (bp e l) (bq e l) * (c (bq b k) (bp b k) * c (bp e l) (bq e l)) + Ts (bq b k) (bp b k) (bq e l) (bp e l) * (c (bq b k) (bp b k) * c (bq e l) (bp e l))) = 0
      obtain ⟨r,t,rt,-⟩ := F.okP.1 e (mem_range.1 he) l (mem_range.1 hl)
      --> r : bp e l < Ln;  t : bq e l < Ln;  rt : pr2 (bp e l) (bq e l) = e
      have := pc (bp b k) (bq b k); have := pc (bp e l) (bq e l)
      --> this✝ : pr2 (bp b k) (bq b k) = pr2 (bq b k) (bp b k)
      --> this : pr2 (bp e l) (bq e l) = pr2 (bq e l) (bp e l)
      unfold Ts; rw [tz p r (by omega),tz p t (by omega),tz q r (by omega),tz q t (by omega)]; /-> ⊢ bw e l * ((0 + 0) * … + (0 + 0) * …) + bw e l * ((0 + 0) * … + (0 + 0) * …) = 0 -/ simp
  refine T.trans_le ((sl fun b hb => sl fun s hs => hx b s hb hs).trans ?_)
  --> ⊢ ∑ i ∈ range 2, ∑ i_1 ∈ range 2, (2 * ∑ k ∈ range (bd i), x i i_1 k * Y i i_1 k - quad (bd i) (RB i i_1) (x i i_1)) ≤ …
  have FR (b s k) : Rapid (Φ b s k) := by simp only [Φ]; /-> ⊢ Rapid fun y => bs b s k * (PP (bp b k) (bq b k) y + sgn s * PP (bq b k) (bp b k) y) -/ fun_prop
  clear_value Φ
  let I := (range 2).sigma fun b => range 2 ×ˢ range (bd b)
  obtain ⟨f,hf⟩ : ∃ f : Config 2 → ℝ, f = fun y => ∑ a ∈ I, x a.1 a.2.1 a.2.2*Φ a.1 a.2.1 a.2.2 y := ⟨_,rfl⟩
  have fR : Rapid f := by rw [hf]; /-> ⊢ Rapid fun y => ∑ a ∈ I, x a.fst a.snd.1 a.snd.2 * Φ a.fst a.snd.1 a.snd.2 y -/ fun_prop
  have i1 : ∫ y, f y*u y = ∑ b ∈ range 2, ∑ s ∈ range 2, ∑ k ∈ range (bd b), x b s k*Y b s k := by
    simp only [hf,sum_mul,mul_assoc]; rw [integral_finset_sum _ fun _ _ => by fun_prop]; /-> ⊢ ∑ i ∈ I, ∫ (a : Config 2), x i.fst i.snd.1 i.snd.2 * (Φ i.fst i.snd.1 i.snd.2 a * u a) = … -/ simp only [integral_const_mul,fy,I,sum_sigma,sum_product]
  have i2 : ∫ y, U y*f y*f y = ∑ b ∈ range 2, ∑ s ∈ range 2, quad (bd b) (RB b s) (x b s) := by
    have this (y) : U y*f y = ∑ a ∈ I, x a.1 a.2.1 a.2.2*(U y*Φ a.1 a.2.1 a.2.2 y) := by simp only [hf,mul_sum,mul_left_comm]
    simp only [this]; simp only [hf]; rw [integral_sum_mul_sum _ _ _ _ fun _ _ _ _ => by fun_prop]; simp only [I,sum_sigma,sum_product]
    --> ⊢ ∑ x_1 ∈ range 2, ∑ x_2 ∈ range 2, ∑ x_3 ∈ range (bd x_1), ∑ x_4 ∈ range 2, ∑ x_5 ∈ range 2, ∑ x_6 ∈ range (bd x_4), (x x_1 x_2 x_3 * ∫ (x : Config 2), U x * Φ x_1 x_2 x_3 x * Φ x_4 x_5 x_6 x) * x x_4 x_5 x_6 = …
    refine sc fun b hb => sc fun s hs => sc fun k hk => ?_
    --> b : ℕ;  hb : b < 2;  s : ℕ;  hs : s < 2;  k : ℕ;  hk : k < bd b
    --> ⊢ ∑ x_1 ∈ range 2, ∑ x_2 ∈ range 2, ∑ x_3 ∈ range (bd x_1), (x b s k * ∫ (x : Config 2), U x * Φ b s k x * Φ x_1 x_2 x_3 x) * x x_1 x_2 x_3 = ∑ j ∈ range (bd b), x b s k * RB b s k j * x b s j
    rw [sc fun e he => sc fun t ht => sc fun l hl => congrArg (x b s k*·*x e t l) (ff hb hs hk he ht hl)]
    --> ⊢ ∑ i ∈ range 2, ∑ i_1 ∈ range 2, ∑ i_2 ∈ range (bd i), (x b s k * if b = i then if s = i_1 then RB b s k i_2 else 0 else 0) * x i i_1 i_2 = …
    simp only [mul_ite,ite_mul,mul_zero,zero_mul,sum_ite_irrel,sum_const_zero,sum_ite_eq,mem_range,hb,hs,if_true]
  simp only [sum_sub_distrib,← mul_sum]; rw [← i1,← i2,← integral_const_mul,← integral_sub (by fun_prop) (by fun_prop)]
  --> ⊢ ∫ (a : Config 2), 2 * (f a * u a) - U a * f a * f a ≤ ∫ (y : Config 2), Wr ‖y 0 - y 1‖ * u y ^ 2
  refine integral_mono_ae (by fun_prop) ((WW 2 0 1).mul_rapid (by fun_prop)).integrable (ae_distinct.mono fun y h => ?_)
  --> y : Config 2;  h : ∀ (i j : Fin 2), i ≠ j → y i ≠ y j
  --> ⊢ (fun a => 2 * (f a * u a) - U a * f a * f a) y ≤ (fun y => Wr ‖y 0 - y 1‖ * u y ^ 2) y
  obtain ⟨a,b⟩ := UW F (norm_sub_pos_iff.2 (h 0 1 (by decide)))
  --> a : 0 < Wr ‖y 0 - y 1‖;  b : 1 ≤ Wr ‖y 0 - y 1‖ * Ur ‖y 0 - y 1‖
  simp only [hU]; apply le_of_mul_le_mul_left _ a; /-> ⊢ Wr ‖y 0 - y 1‖ * (2 * (f y * u y) - Ur ‖y 0 - y 1‖ * f y * f y) ≤ Wr ‖y 0 - y 1‖ * (Wr ‖y 0 - y 1‖ * u y ^ 2) -/ linarith [mul_le_mul_of_nonneg_right b (sq_nonneg (f y)),sq_nonneg (Wr ‖y 0-y 1‖*u y-f y)]
lemma YYe (F : Num.Facts) {p} (h : p < Ln) : YY p = LN.orb p := by
  ext r; simp only [YY,lc,Yc,if_pos h,sum_mul]; rw [sum_comm]; refine sc fun i hi => ?_
  --> r : Space;  i : ℕ;  hi : i < Llen (Lpar p)
  --> ⊢ ∑ x ∈ range nG, LC p i * (kd (emb i 0) x + sgn (Lpar p) * kd (emb i 1) x) * gF x r = LN.C p i * (fun i => (LN.g i).s (LN.par p)) i r
  have l : i < Lm := by have := F.okLE.2.2; unfold Llen at hi; /-> hi : i < if Lpar p = 0 then Lm else Lmo;  this : Lmo ≤ Lm -/ split_ifs at hi <;> omega
  have a := F.okM.2.1 i l 0 (by omega); have b := F.okM.2.1 i l 1 (by omega)
  --> a : emb i 0 < nG ∧ ga0 (emb i 0) = La0 i ∧ gx (emb i 0) = Lx i ∧ gy (emb i 0) = Ly i ∧ gz (emb i 0) = sgn 0 * Lz i ∧ gc (emb i 0) = Lc i
  --> b : emb i 1 < nG ∧ ga0 (emb i 1) = La0 i ∧ gx (emb i 1) = Lx i ∧ gy (emb i 1) = Ly i ∧ gz (emb i 1) = sgn 1 * Lz i ∧ gc (emb i 1) = Lc i
  simp only [mul_assoc,add_mul,← mul_sum,sum_add_distrib,kd_sum a.1,kd_sum b.1]
  --> ⊢ LC p i * (gF (emb i 0) r + sgn (Lpar p) * gF (emb i 1) r) = LN.C p i * (LN.g i).s (LN.par p) r
  rw [show LN.par = Lpar from rfl]; /-> ⊢ LC p i * (gF (emb i 0) r + sgn (Lpar p) * gF (emb i 1) r) = LN.C p i * (LN.g i).s (Lpar p) r -/ simp [Gs.s,lc,r2,gF,gG,Gs.eq,Gs.m,LN,ga,La,a,b]
lemma lowerB (F : Num.Facts) {ψ : Config 15 → ℝ} (h : Test ψ) (P : Pauli 9 ψ) (n : ∫ x, ψ x^2 = 1) : lower ≤ Mol.energy ψ := by
  have S : psd Ln fun p q => kd p q-ip (LN.orb p) (LN.orb q) := by
    simp only [LN.one inv_ip (S := LS) (fun s i j => by rw [inv_ip.ss]; simp only [Gs.ov]; rfl)]; /-> ⊢ psd Ln fun p q => kd p q - if LN.par p = LN.par q then ∑ i ∈ range (LN.len (LN.par q)), LN.C p i * ∑ j ∈ range (LN.len (LN.par q)), LS (LN.par q) i j * LN.C q j else 0 -/ exact F.okS
  obtain ⟨m,m1,m2⟩ := exists_spinOrbitals (n := 2*Ln) (·%2) (f := fun p => LN.orb (p/2)) (by omega) P h.rapid n (fun _ _ => LN.orbR _) (psd_congr (psd_of_blocks (m := 2) (size := fun _ => Ln) (fun _ _ => S) (·%2) (·/2) (fun i hi => by omega)) fun p _ q _ => by
    --> p : ℕ;  x✝¹ : p < 2 * Ln;  q : ℕ;  x✝ : q < 2 * Ln
    --> ⊢ (if p % 2 = q % 2 then kd (p / 2) (q / 2) - ip (LN.orb (p / 2)) (LN.orb (q / 2)) else 0) = SpinOrbitals.δ p q - SpinOrbitals.δ (p % 2) (q % 2) * ∫ (y : Space), LN.orb (p / 2) y * LN.orb (q / 2) y
    simp only [kd,SpinOrbitals.δ,ip]; /-> ⊢ (if p % 2 = q % 2 then (if p / 2 = q / 2 then 1 else 0) - ∫ (r : Space), LN.orb (p / 2) r * LN.orb (q / 2) r else 0) = (if p = q then 1 else 0) - (if p % 2 = q % 2 then 1 else 0) * ∫ (r : Space), LN.orb (p / 2) r * LN.orb (q / 2) r -/ split_ifs <;> first | omega | simp)
  --> m : SpinOrbitals (fun x => x % 2) (spinCount 15 9)
  --> m1 : ∀ p < 2 * Ln, ∀ q < 2 * Ln, p % 2 = q % 2 → m.γ p q = spinRdm₁ 9 ψ (p % 2) (LN.orb (p / 2)) (LN.orb (q / 2))
  --> m2 : ∀ p < 2 * Ln, ∀ q < 2 * Ln, ∀ r < 2 * Ln, ∀ s < 2 * Ln, p % 2 = r % 2 → q % 2 = s % 2 → m.Γ p q r s = spinRdm₂ 9 ψ (p % 2) (q % 2) (LN.orb (p / 2)) (LN.orb (q / 2)) (LN.orb (r / 2)) (LN.orb (s / 2))
  have x {p s} (hp : p < Ln) (hs : s < 2) : ix p s < 2*Ln ∧ ix p s%2 = s ∧ ix p s/2 = p := by unfold ix; /-> ⊢ 2 * p + s < 2 * Ln ∧ (2 * p + s) % 2 = s ∧ (2 * p + s) / 2 = p -/ omega
  have A (s) (hs : s < 2) : spinCount 15 9 s*e1+S2 (fun p q => m.γ (ix p s) (ix q s)*ht p q) ≤ ∑ i with spin 9 i = s, ((∫ x, gradSqOf i ψ x)/2+∫ x, v0 (x i)*ψ x^2) := by
    refine le_trans (le_of_eq ?_) (lift_spin (e := e1) (t := range Ln) (M := fun p q => -ht p q) s (by omega) h v0W (fun p _ => LN.orbR p) fun u hu => ?_) <;> simp only [neg_mul,sum_neg_distrib]
    --> ⊢ … = (↑(spinCount 15 9 s) * e1 * ∫ (x : Config 15), ψ x ^ 2) - -∑ x ∈ range Ln, ∑ x_1 ∈ range Ln, ht x x_1 * spinRdm₁ 9 ψ s (LN.orb x) (LN.orb x_1)
    · rw [n,mul_one,sub_neg_eq_add]; congr 1; refine sc fun p hp => sc fun q hq => ?_
      --> p : ℕ;  hp : p < Ln;  q : ℕ;  hq : q < Ln
      --> ⊢ (fun p q => m.γ (ix p s) (ix q s) * ht p q) p q = ht p q * spinRdm₁ 9 ψ s (LN.orb p) (LN.orb q)
      have a := x hp hs; have b := x hq hs; dsimp only; rw [m1 _ a.1 _ b.1 (by omega),mul_comm]; /-> a : ix p s < 2 * Ln ∧ ix p s % 2 = s ∧ ix p s / 2 = p;  b : ix q s < 2 * Ln ∧ ix q s % 2 = s ∧ ix q s / 2 = q  ⊢ ht p q * spinRdm₁ 9 ψ (ix p s % 2) (LN.orb (ix p s / 2)) (LN.orb (ix q s / 2)) = … -/ simp only [a,b]
    --> u : Space → ℝ;  hu : Test u
    --> ⊢ e1 * ∫ (y : Space), u y ^ 2 ≤ form₁ v0 u u + -∑ x ∈ range Ln, ∑ x_1 ∈ range Ln, ht x x_1 * ((∫ (y : Space), LN.orb x y * u y) * ∫ (y : Space), LN.orb x_1 y * u y)
    · have a := one0 F hu
      --> a : ((e1 * ∫ (r : Space), u r ^ 2) + quad Ln ht fun p => ip (YY p) u) ≤ form₁ v0 u u
      have : quad Ln ht (fun p => ip (YY p) u) = ∑ p ∈ range Ln, ∑ q ∈ range Ln, ht p q*((∫ y, LN.orb p y*u y)*∫ y, LN.orb q y*u y) := sc fun p hp => sc fun q hq => by simp only [YYe F hp,YYe F hq,ip]; /-> p : ℕ;  hp : p < Ln;  q : ℕ;  hq : q < Ln  ⊢ (∫ (r : Space), LN.orb p r * u r) * ht p q * ∫ (r : Space), LN.orb q r * u r = ht p q * ((∫ (r : Space), LN.orb p r * u r) * ∫ (r : Space), LN.orb q r * u r) -/ ring
      linarith
  have B (s t) (hs : s < 2) (ht : t < 2) : S4 (fun p q r v => m.Γ (ix p s) (ix q t) (ix r s) (ix v t)*Ts p q r v) ≤ ∑ i with spin 9 i = s, ∑ j with spin 9 j = t ∧ j ≠ i, ∫ x, Wr ‖x i-x j‖*ψ x^2 := by
    refine le_trans (le_of_eq ?_) (lift_pairs (I := range Ln ×ˢ range Ln) (M := fun a b => Ts a.1 a.2 b.1 b.2) s t P h (WW 2 0 1) (fun a _ => ⟨LN.orbR a.1,LN.orbR a.2⟩) fun u hu _ => ?_) <;> simp only [sum_product]
    --> ⊢ … = ∑ x ∈ range Ln, ∑ x_1 ∈ range Ln, ∑ x_2 ∈ range Ln, ∑ x_3 ∈ range Ln, Ts x x_1 x_2 x_3 * spinRdm₂ 9 ψ s t (LN.orb x) (LN.orb x_1) (LN.orb x_2) (LN.orb x_3)
    · refine sc fun p hp => sc fun q hq => sc fun r hr => sc fun v hv => ?_
      --> p : ℕ;  hp : p < Ln;  q : ℕ;  hq : q < Ln;  r : ℕ;  hr : r < Ln;  v : ℕ;  hv : v < Ln
      --> ⊢ (fun p q r v => …) p q r v = Ts p q r v * spinRdm₂ 9 ψ s t (LN.orb p) (LN.orb q) (LN.orb r) (LN.orb v)
      have a := x hp hs; have b := x hq ht; have c := x hr hs; have d := x hv ht
      --> a : ix p s < 2 * Ln ∧ ix p s % 2 = s ∧ ix p s / 2 = p
      --> b : ix q t < 2 * Ln ∧ ix q t % 2 = t ∧ ix q t / 2 = q
      --> c : ix r s < 2 * Ln ∧ ix r s % 2 = s ∧ ix r s / 2 = r
      --> d : ix v t < 2 * Ln ∧ ix v t % 2 = t ∧ ix v t / 2 = v
      dsimp only; rw [m2 _ a.1 _ b.1 _ c.1 _ d.1 (by omega) (by omega),mul_comm]; /-> ⊢ Ts p q r v * spinRdm₂ 9 ψ (ix p s % 2) (ix q t % 2) (LN.orb (ix p s / 2)) (LN.orb (ix q t / 2)) (LN.orb (ix r s / 2)) (LN.orb (ix v t / 2)) = … -/ simp only [a,b,c,d]
    --> u : (Fin 2 → Space) → ℝ;  hu : Test u;  x✝ : s = t → Pauli 2 u
    --> ⊢ ∑ x ∈ range Ln, ∑ x_1 ∈ range Ln, ∑ x_2 ∈ range Ln, ∑ x_3 ∈ range Ln, Ts x x_1 x_2 x_3 * ((∫ (y : Fin 2 → Space), LN.orb x (y 0) * LN.orb x_1 (y 1) * u y) * ∫ (y : Fin 2 → Space), LN.orb x_2 (y 0) * LN.orb x_3 (y 1) * u y) ≤ ∫ (y : Config 2), Wr ‖y 0 - y 1‖ * u y ^ 2
    · exact baz F hu
  have a := sl A; rw [← sum_by_spin,sum_add_distrib,← S2sum,r2] at a
  --> a : (↑(spinCount 15 9 0) * e1 + ↑(spinCount 15 9 1) * e1 + S2 fun p q => ∑ k ∈ range 2, m.γ (ix p k) (ix q k) * ht p q) ≤ ∑ i, ((∫ (x : Config 15), gradSqOf i ψ x) / 2 + ∫ (x : Config 15), v0 (x i) * ψ x ^ 2)
  have b := sl fun s hs => sl fun t ht => B s t hs ht
  --> b : (∑ i ∈ range 2, ∑ i_1 ∈ range 2, S4 fun p q r v => m.Γ (ix p i) (ix q i_1) (ix r i) (ix v i_1) * Ts p q r v) ≤ ∑ i ∈ range 2, ∑ i_1 ∈ range 2, ∑ i with spin 9 i = i, ∑ j with spin 9 j = i_1 ∧ j ≠ i, ∫ (x : Config 15), Wr ‖x i - x j‖ * ψ x ^ 2
  rw [← sum_pairs_by_spin,sum_congr rfl fun i _ => sum_congr rfl fun j _ => show (∫ x : Config 15, Wr ‖x i-x j‖*ψ x^2)+(∫ x : Config 15, Wr ‖x j-x i‖*ψ x^2) = 2*∫ x : Config 15, Wr ‖x i-x j‖*ψ x^2 by simp only [fun x : Config 15 => norm_sub_rev (x j) (x i),two_mul]] at b
  --> b : … ≤ ∑ i, ∑ j < i, 2 * …
  simp only [← S4sum,← sum_mul,← mul_sum,← g1.eq_1,← g2.eq_1] at a b
  --> a : (… + S2 fun p q => g1 m p q * ht p q) ≤ …
  --> b : (S4 fun p q r s => g2 m p q r s * Ts p q r s) ≤ 2 * ∑ i, ∑ i_1 < i, ∫ (x : Config 15), Wr ‖x i - x i_1‖ * ψ x ^ 2
  simp only [Ts,mul_add,S4a] at b
  --> b : ((S4 fun p q r s => g2 m p q r s * Tf p q r s) + S4 fun p q r s => g2 m p q r s * Tf q p s r) ≤ …
  have c : S4 (fun p q r s => g2 m p q r s*Tf q p s r) = S4 fun p q r s => g2 m p q r s*Tf p q r s := by rw [s12,s34]; congr 1; ext p q r s; /-> p q r s : ℕ  ⊢ g2 m q p s r * Tf p q r s = g2 m p q r s * Tf p q r s -/ rw [g2x]
  have d := sdp m F; have e := en_le F h; rw [n,cst] at e
  --> d : 0 ≤ (T0 + S2 fun p q => g1 m p q * ht p q) + S4 fun p q r s => g2 m p q r s * Tf p q r s
  --> e : (enn - 240 * cC0 - 105 * flo - ∑ k ∈ range nK, kk k * ons k) * 1 + ∑ i, ((∫ (x : Config 15), gradSqOf i ψ x) / 2 + ∫ (x : Config 15), v0 (x i) * ψ x ^ 2) + ∑ i, ∑ j < i, ∫ (x : Config 15), Wr ‖x i - x j‖ * ψ x ^ 2 ≤ Mol.energy ψ
  rw [show spinCount 15 9 0 = 9 from rfl,show spinCount 15 9 1 = 6 from rfl] at a; push_cast at a; unfold lower; /-> a : (9 * e1 + 6 * e1 + S2 fun p q => g1 m p q * ht p q) ≤ …  ⊢ enn + 15 * (e1 - 16 * cC0) - 105 * flo - ∑ k ∈ range nK, kk k * ons k - T0 ≤ Mol.energy ψ -/ linarith
end Z
end
end

-- Module Up
section
noncomputable section
namespace Z
open QM Numerics Finset Real
open MeasureTheory
lemma cof1 {N} (d : Fin N → ℝ) (i k) : cofactor (Matrix.diagonal d) i k = if k = i then ∏ a, if a = i then 1 else d a else 0 := by
  unfold cofactor; split_ifs with c
  · subst c; rw [Matrix.diagonal_updateRow_single,Matrix.det_diagonal]; simp only [Function.update_apply]
  · refine Matrix.det_eq_zero_of_column_eq_zero i fun a => ?_
    by_cases h : a = i <;> simp [Matrix.updateRow_apply,h,Ne.symm c]
lemma cof2 {N} (d : Fin N → ℝ) {i j} (h : j ≠ i) (k l) : cofactor₂ (Matrix.diagonal d) i k j l = ((if l = j then if k = i then 1 else 0 else 0)-(if l = i then if k = j then 1 else 0 else 0))*∏ a, if a = i ∨ a = j then 1 else d a := by
  have A : cofactor ((Matrix.diagonal d).updateRow i (Pi.single i 1)) j j = ∏ a, if a = i ∨ a = j then 1 else d a := by
    rw [Matrix.diagonal_updateRow_single,cof1,if_pos rfl]; refine prod_congr rfl fun a _ => ?_; rw [Function.update_apply]; /-> a : Fin N;  x✝ : a ∈ univ  ⊢ (if a = j then 1 else if a = i then 1 else d a) = if a = i ∨ a = j then 1 else d a -/ grind
  rw [cofactor₂,if_neg h]
  --> ⊢ cofactor ((Matrix.diagonal d).updateRow i (Pi.single k 1)) j l = …
  by_cases a : l = j ∧ k = i
  --> a : l = j ∧ k = i
  · rw [a.1,a.2,A]; /-> ⊢ (∏ a, if a = i ∨ a = j then 1 else d a) = ((if j = j then if i = i then 1 else 0 else 0) - if j = i then if i = j then 1 else 0 else 0) * … -/ simp [h]
  --> a : ¬(l = j ∧ k = i)
  by_cases b : l = i ∧ k = j
  --> b : l = i ∧ k = j
  · rw [b.1,b.2,← A]; simp [h.symm,cofactor]
    --> ⊢ (((Matrix.diagonal d).updateRow i (Pi.single j 1)).updateRow j (Pi.single i 1)).det = -(((Matrix.diagonal d).updateRow i (Pi.single i 1)).updateRow j (Pi.single j 1)).det
    have := Matrix.det_permute (Equiv.swap i j) (((Matrix.diagonal d).updateRow i (Pi.single i 1)).updateRow j (Pi.single j 1))
    --> this : ((((Matrix.diagonal d).updateRow i (Pi.single i 1)).updateRow j (Pi.single j 1)).submatrix (⇑(Equiv.swap i j)) id).det = ↑↑(Equiv.Perm.sign (Equiv.swap i j)) * (((Matrix.diagonal d).updateRow i (Pi.single i 1)).updateRow j (Pi.single j 1)).det
    simp [Equiv.Perm.sign_swap h.symm] at this; rw [← this]; congr 1; ext a b
    --> this : ((((Matrix.diagonal d).updateRow i (Pi.single i 1)).updateRow j (Pi.single j 1)).submatrix (⇑(Equiv.swap i j)) id).det = -(((Matrix.diagonal d).updateRow i (Pi.single i 1)).updateRow j (Pi.single j 1)).det
    --> a b : Fin N  ⊢ … j (Pi.single i 1) a b = ….submatrix (⇑(Equiv.swap i j)) id a b
    simp only [Matrix.submatrix_apply,Matrix.updateRow_apply,Equiv.swap_apply_def,id]; /-> ⊢ (if a = j then Pi.single i 1 b else if a = i then Pi.single j 1 b else Matrix.diagonal d a b) = if (if a = i then j else if a = j then i else a) = j then Pi.single j 1 b else if (if a = i then j else if a = j then i else a) = i then Pi.single i 1 b else Matrix.diagonal d (if a = i then j else if a = j then i else a) b -/ grind
  --> b : ¬(l = i ∧ k = j)
  rw [← ite_and,← ite_and,if_neg a,if_neg b,sub_self,zero_mul]
  --> ⊢ cofactor ((Matrix.diagonal d).updateRow i (Pi.single k 1)) j l = 0
  obtain ⟨c,hc⟩ : ∃ c, (c = i ∨ c = j) ∧ c ≠ k ∧ c ≠ l := by by_cases x : i ≠ k ∧ i ≠ l; /-> x : i ≠ k ∧ i ≠ l -/ exacts [⟨i,by grind⟩,⟨j,by grind⟩]
  refine Matrix.det_eq_zero_of_column_eq_zero c fun a => ?_
  --> a : Fin N  ⊢ ((Matrix.diagonal d).updateRow i (Pi.single k 1)).updateRow j (Pi.single l 1) a c = 0
  simp only [Matrix.updateRow_apply,Pi.single_apply,Matrix.diagonal_apply]; /-> ⊢ (if a = j then if c = l then 1 else 0 else if a = i then if c = k then 1 else 0 else if a = c then d a else 0) = 0 -/ grind
lemma deriv0 {N} (A L : Matrix (Fin N) (Fin N) ℝ) (h : L.trace = 0) : ∑ i, (A.updateRow i ((A*L) i)).det = 0 := by
  have : (A*L*A.adjugate).trace = 0 := by rw [Matrix.trace_mul_cycle,Matrix.adjugate_mul]; /-> ⊢ (A.det • 1 * L).trace = 0 -/ simp [h]
  rw [← this]; refine sum_congr rfl fun i _ => ?_
  --> i : Fin N;  x✝ : i ∈ univ  ⊢ (A.updateRow i ((A * L) i)).det = (A * L * A.adjugate).diag i
  rw [← Matrix.cramer_transpose_apply,Matrix.cramer_eq_adjugate_mulVec,← Matrix.adjugate_transpose]; rw [Matrix.diag_apply,Matrix.mul_apply]; /-> ⊢ A.adjugate.transpose.mulVec ((A * L) i) i = ∑ j, (A * L) i j * A.adjugate j i -/ simp only [Matrix.mulVec,dotProduct,Matrix.transpose_apply,mul_comm]
lemma pure (f : ℕ → Fn) : PureSpin 9 (slater 9 fun i : Fin 15 => f (i%9)) := by
  intro j hj x; simp only [slater,← sum_div]; congr 1
  --> j : Fin 15;  hj : 9 ≤ ↑j;  x : Fin 15 → Space
  --> ⊢ (Matrix.of fun i k => sameSpin 9 i k * f (↑k % 9) (x i)).det = ∑ i with ↑i < 9, (Matrix.of fun i_1 k => sameSpin 9 i_1 k * f (↑k % 9) ((x ∘ ⇑(Equiv.swap i j)) i_1)).det
  let A : Matrix (Fin 15) (Fin 15) ℝ := .of fun i k => if (i.val < 9 ∨ i = j ↔ k.val < 9) then f (k%9) (x i) else 0
  let L : Matrix (Fin 15) (Fin 15) ℝ := .of fun i k => if i = ⟨k%9,by omega⟩ then if k.val < 9 then 0 else 1 else 0
  have AL (i k) : (A*L) i k = if (i.val < 9 ∨ i = j) ∧ ¬k.val < 9 then f (k%9) (x i) else 0 := by
    rw [Matrix.mul_apply,sum_eq_single (⟨k%9,by omega⟩ : Fin 15) (fun b _ h => by simp [L,h]) (by simp)]
    --> ⊢ A i ⟨↑k % 9, ⋯⟩ * L ⟨↑k % 9, ⋯⟩ k = if (↑i < 9 ∨ i = j) ∧ ¬↑k < 9 then f (↑k % 9) (x i) else 0
    simp only [A,L,Matrix.of_apply,Nat.mod_mod,Nat.mod_lt _ (show 0 < 9 by omega),iff_true,if_true]; /-> ⊢ ((if ↑i < 9 ∨ i = j then f (↑k % 9) (x i) else 0) * if ↑k < 9 then 0 else 1) = … -/ grind
  have h := deriv0 A L (sum_eq_zero fun i _ => by simp [L,Fin.ext_iff]; /-> i : Fin 15;  x✝ : i ∈ univ  ⊢ ↑i = ↑i % 9 → ↑i < 9 -/ omega)
  --> h : ∑ i, (A.updateRow i ((A * L) i)).det = 0
  let D (x : Config 15) := (Matrix.of fun i k : Fin 15 => sameSpin 9 i k*f (k%9) (x i)).det
  have E (i) : (A.updateRow i ((A*L) i)).det = (if i = j then D x else 0)-if i.val < 9 then D (x ∘ Equiv.swap i j) else 0 := by
    split_ifs with a b b
    --> a : i = j;  b : ↑i < 9  ⊢ (A.updateRow i ((A * L) i)).det = D x - D (x ∘ ⇑(Equiv.swap i j))
    · omega
    --> a : i = j;  b : ¬↑i < 9  ⊢ (A.updateRow i ((A * L) i)).det = D x - 0
    · rw [sub_zero]; refine congrArg Matrix.det ?_; ext r k; simp only [Matrix.updateRow_apply,AL]; simp only [A,Matrix.of_apply,sameSpin]; clear h AL; /-> r k : Fin 15  ⊢ (if r = i then if (↑i < 9 ∨ i = j) ∧ ¬↑k < 9 then f (↑k % 9) (x i) else 0 else if ↑r < 9 ∨ r = j ↔ ↑k < 9 then f (↑k % 9) (x r) else 0) = (if ↑r < 9 ↔ ↑k < 9 then 1 else 0) * f (↑k % 9) (x r) -/ grind
    --> a : ¬i = j;  b : ↑i < 9  ⊢ (A.updateRow i ((A * L) i)).det = 0 - D (x ∘ ⇑(Equiv.swap i j))
    · have := Matrix.det_permute (Equiv.swap i j) (Matrix.of fun r k : Fin 15 => sameSpin 9 r k*f (k%9) (x (Equiv.swap i j r)))
      --> this : ((Matrix.of fun r k => sameSpin 9 r k * f (↑k % 9) (x ((Equiv.swap i j) r))).submatrix (⇑(Equiv.swap i j)) id).det = ↑↑(Equiv.Perm.sign (Equiv.swap i j)) * (Matrix.of fun r k => sameSpin 9 r k * f (↑k % 9) (x ((Equiv.swap i j) r))).det
      rw [Equiv.Perm.sign_swap a] at this; refine Eq.trans (congrArg Matrix.det ?_) (this.trans (by simp [D])); ext r k
      --> this : … = ↑↑(-1) * …;  r k : Fin 15
      --> ⊢ A.updateRow i ((A * L) i) r k = (Matrix.of fun r k => sameSpin 9 r k * f (↑k % 9) (x ((Equiv.swap i j) r))).submatrix (⇑(Equiv.swap i j)) id r k
      simp only [Matrix.updateRow_apply,AL]; simp only [A,Matrix.submatrix_apply,Matrix.of_apply,Equiv.swap_apply_self,sameSpin,id]; clear h AL this; /-> ⊢ (if r = i then if (↑i < 9 ∨ i = j) ∧ ¬↑k < 9 then f (↑k % 9) (x i) else 0 else if ↑r < 9 ∨ r = j ↔ ↑k < 9 then f (↑k % 9) (x r) else 0) = (if ↑((Equiv.swap i j) r) < 9 ↔ ↑k < 9 then 1 else 0) * f (↑k % 9) (x r) -/ grind
    --> a : ¬i = j;  b : ¬↑i < 9  ⊢ (A.updateRow i ((A * L) i)).det = 0 - 0
    · rw [sub_self]; /-> ⊢ (A.updateRow i ((A * L) i)).det = 0 -/ exact Matrix.det_eq_zero_of_row_eq_zero i fun k => by simp only [Matrix.updateRow_self,AL]; /-> k : Fin 15  ⊢ (if (↑i < 9 ∨ i = j) ∧ ¬↑k < 9 then f (↑k % 9) (x i) else 0) = 0 -/ simp [a,b]
  simp only [E,sum_sub_distrib,sum_ite_eq',mem_univ,if_true] at h; rw [sum_filter]; /-> h : (D x - ∑ x_1, if ↑x_1 < 9 then D (x ∘ ⇑(Equiv.swap x_1 j)) else 0) = 0  ⊢ … = ∑ a, if ↑a < 9 then (Matrix.of fun i k => sameSpin 9 i k * f (↑k % 9) ((x ∘ ⇑(Equiv.swap a j)) i)).det else 0 -/ exact sub_eq_zero.1 h
def UE : Eng := ⟨Um,Umo,Un,Une,Unc,Unp,Uci,Ucj,Uct,UpI,UpJ,Upc,Upx,fun i => ⟨Ua i,Ux i,Uy i,Uz i,Uc i,mxp _⟩,UC⟩
lemma USe (s i j) : ip ((UE.g i).s s) ((UE.g j).s s) = US s i j := by rw [inv_ip.ss]; simp only [Gs.ov]; /-> ⊢ 2 * ∑ x ∈ range 2, sgn (s * x) * ap ovl (UE.g i) ((UE.g j).m x) = US s i j -/ rfl
lemma Uon (F : Num.Facts) {p q} (hp : p < Un) (hq : q < Un) : ip (UE.orb p) (UE.orb q) = if p = q then 1 else 0 := by
  have A := orbitals_of_gramSchmidt (n := Ucnt 0) (M := Ulen 0) (U := GU0) (b := fun i => (UE.g i).s 0) (fun _ _ => Gs.sT _ _) (US 0) (Uraw 0) GW0 (fun _ _ _ _ => USe _ _ _) (fun j _ i _ => by rw [GW0]; rfl) (fun i p => by rw [GU0]) F.okD.2.2.1
  --> A : Orbitals (Ucnt 0) (combine (Ulen 0) (fun i => (UE.g i).s 0) GU0)
  have B := orbitals_of_gramSchmidt (n := Ucnt 1) (M := Ulen 1) (U := GU1) (b := fun i => (UE.g i).s 1) (fun _ _ => Gs.sT _ _) (US 1) (Uraw 1) GW1 (fun _ _ _ _ => USe _ _ _) (fun j _ i _ => by rw [GW1]; rfl) (fun i p => by rw [GU1]) F.okD.2.2.2
  --> B : Orbitals (Ucnt 1) (combine (Ulen 1) (fun i => (UE.g i).s 1) GU1)
  have e {p} (h : p < Une) : UE.par p = 0 := if_pos h
  have o {p} (h : ¬p < Une) : UE.par p = 1 := if_neg h
  have E {p} (h : p < Une) : UE.orb p = combine (Ulen 0) (fun i => (UE.g i).s 0) GU0 p := by
    rw [Eng.orb,e h]; ext r; /-> r : Space  ⊢ lc (UE.len 0) (UE.C p) (fun i => (UE.g i).s 0) r = combine (Ulen 0) (fun i => (UE.g i).s 0) GU0 p r -/ exact sc fun i _ => congrArg (·*_) (if_pos h)
  have O {p} (h : ¬p < Une) : UE.orb p = combine (Ulen 1) (fun i => (UE.g i).s 1) GU1 (p-Une) := by
    rw [Eng.orb,o h]; ext r; /-> r : Space  ⊢ lc (UE.len 1) (UE.C p) (fun i => (UE.g i).s 1) r = combine (Ulen 1) (fun i => (UE.g i).s 1) GU1 (p - Une) r -/ exact sc fun i hi => congrArg (·*_) ((if_neg h).trans (if_pos hi))
  have Z := inv_ip.zero (UE.orbP p) (UE.orbP q) (UE.orbR p) (UE.orbR q)
  --> Z : UE.par p % 2 ≠ UE.par q % 2 → ip (UE.orb p) (UE.orb q) = 0
  by_cases a : p < Une <;> by_cases b : q < Une
  --> a : p < Une;  b : q < Une
  · rw [E a,E b]; /-> ⊢ ip (combine (Ulen 0) (fun i => (UE.g i).s 0) GU0 p) (combine (Ulen 0) (fun i => (UE.g i).s 0) GU0 q) = if p = q then 1 else 0 -/ exact A.overlap p a q b
  --> a : p < Une;  b : ¬q < Une
  · rw [Z (by simp [e a,o b]),if_neg (by omega)]
  --> a : ¬p < Une;  b : q < Une
  · rw [Z (by simp [o a,e b]),if_neg (by omega)]
  --> a : ¬p < Une;  b : ¬q < Une
  · rw [O a,O b]; /-> ⊢ ip (combine (Ulen 1) (fun i => (UE.g i).s 1) GU1 (p - Une)) (combine (Ulen 1) (fun i => (UE.g i).s 1) GU1 (q - Une)) = if p = q then 1 else 0 -/ exact (B.overlap _ (by simp [Ucnt]; omega) _ (by simp [Ucnt]; omega)).trans (if_congr (by omega) rfl rfl)
def vN (y : Space) := -∑ a ∈ range 5, nZ a*(1/‖y-!₂[nX a,nY a,0]‖)
lemma vNW : Weight vN := by unfold vN; /-> ⊢ Weight fun y => -∑ a ∈ range 5, nZ a * (1 / ‖y - !₂[nX a, nY a, 0]‖) -/ fun_prop
lemma hG (g h : Gs) : form₁ vN g.f h.f = ap hco g h := by
  have a := g.nice.parts h.trial; rw [Gs.ov1] at a
  --> a : ap ovl1 g h = -∑ k, ip (pd (unit k) g.f) (pd (unit k) h.f)
  have b : ∫ x, vN x*(g.f x*h.f x) = -att (g.mul h).a (g.mul h).x (g.mul h).y (g.mul h).z (g.mul h).c := by
    simp only [← Gs.mul_f,vN,neg_mul,sum_mul,integral_neg,mul_assoc]; rw [integral_finset_sum _ fun _ _ => by fun_prop]; simp only [integral_const_mul,Gs.nuc]; /-> ⊢ -∑ x ∈ range 5, nZ x * ((g.mul h).c * (2 * π / (g.mul h).a * bo ((g.mul h).a * dsq (g.mul h).x (g.mul h).y (g.mul h).z (nX x) (nY x) 0))) = … -/ rfl
  rw [form₁_eq vNW g.trial h.trial,b,← sum_div]; change _ = -ap ovl1 g h/2-att (g.mul h).a (g.mul h).x (g.mul h).y (g.mul h).z (g.mul h).c
  --> ⊢ (∑ i, ∫ (x : Space), pd (unit i) g.f x * pd (unit i) h.f x) / 2 + -att (g.mul h).a (g.mul h).x (g.mul h).y (g.mul h).z (g.mul h).c = -ap ovl1 g h / 2 - att (g.mul h).a (g.mul h).x (g.mul h).y (g.mul h).z (g.mul h).c
  unfold ip at a; /-> a : ap ovl1 g h = -∑ k, ∫ (r : Space), pd (unit k) g.f r * pd (unit k) h.f r -/ linarith
lemma elM : Elements (form (molecule 15 9 (nucleiOf 5 nZ nP))) enn (form₁ vN) Co := by
  have := elements_molecule 15 9 (nucleiOf 5 nZ nP)
  --> this : Elements (form (molecule 15 9 (nucleiOf 5 nZ nP))) (nuclearRepulsion (nucleiOf 5 nZ nP)) (form₁ fun y => -(List.map (fun n => n.1 / ‖y - n.2‖) (nucleiOf 5 nZ nP)).sum) fun ρ σ => ∫ (y : Space) (z : Space), ρ y * σ z / ‖y - z‖
  rw [nuclearRepulsion_nucleiOf,show (fun y : Space => -((nucleiOf 5 nZ nP).map fun n => n.1/‖y-n.2‖).sum) = vN by ext y; simp [sum_nucleiOf,vN,nP,div_eq_mul_inv]] at this; /-> this : Elements … (∑ a ∈ range 5, ∑ b ∈ range a, nZ a * nZ b / √(∑ k ∈ range 3, (nP a k - nP b k) ^ 2)) (form₁ vN) … -/ exact this
lemma hlc {n c d} {f g : ℕ → Fn} (k) (hf : ∀ i, Trial (f i)) (hg : ∀ i, Trial (g i)) : form₁ vN (lc n c f) (lc k d g) = ∑ i ∈ range n, ∑ j ∈ range k, c i*form₁ vN (f i) (g j)*d j := by
  have := elM.one_combine (M := n+k) (b := fun i => if i < n then f i else g (i-n)) (U := fun _ i => if i < n then c i else 0) (V := fun _ i => if i < n then 0 else d (i-n)) (fun p _ => by split_ifs; exacts [hf _,hg _]) 0 0
  --> this : form₁ vN (combine (n + k) (fun i => if i < n then f i else g (i - n)) (fun x i => if i < n then c i else 0) 0) (combine (n + k) (fun i => if i < n then f i else g (i - n)) (fun x i => if i < n then 0 else d (i - n)) 0) = ∑ p ∈ range (n + k), ∑ q ∈ range (n + k), (if p < n then c p else 0) * form₁ vN (if p < n then f p else g (p - n)) (if q < n then f q else g (q - n)) * if q < n then 0 else d (q - n)
  unfold combine at this; unfold lc; simp only [sum_range_add] at this; /-> ⊢ (form₁ vN (fun r => ∑ i ∈ range n, c i * f i r) fun r => ∑ i ∈ range k, d i * g i r) = … -/ simpa [sum_range] using this
lemma hmir (g h : Gs) (t) : ap hco (g.m 1) (h.m (t+1)) = ap hco g (h.m t) := by
  have a (a b c d : ℝ) : ctr a (-b) c (-d) = -ctr a b c d := by unfold ctr; /-> ⊢ (a * -b + c * -d) / (a + c) = -((a * b + c * d) / (a + c)) -/ ring
  have b (x y z u v w : ℝ) : dsq x y (-z) u v (-w) = dsq x y z u v w := by unfold dsq; /-> ⊢ (x - u) ^ 2 + (y - v) ^ 2 + (-z - -w) ^ 2 = (x - u) ^ 2 + (y - v) ^ 2 + (z - w) ^ 2 -/ ring
  have c (x y z u v : ℝ) : dsq x y (-z) u v 0 = dsq x y z u v 0 := by unfold dsq; /-> ⊢ (x - u) ^ 2 + (y - v) ^ 2 + (-z - 0) ^ 2 = (x - u) ^ 2 + (y - v) ^ 2 + (z - 0) ^ 2 -/ ring
  have s : sgn (t+1) = -sgn t := by simp [sgn_pow,pow_succ]
  simp only [ap,Gs.m,s,sgn1,neg_mul,one_mul,hco,att,ovl1,ovl,mco,a,b,c]
lemma Uhe (p q) : form₁ vN (UE.orb p) (UE.orb q) = Uh p q := by
  have A (g h : Gs) (s t) : form₁ vN (g.s s) (h.s t) = (1+sgn s*sgn t)*∑ k ∈ range 2, sgn (t*k)*ap hco g (h.m k) := by
    have a := hmir g h 0; have b := hmir g h 1
    --> a : ap hco (g.m 1) (h.m (0 + 1)) = ap hco g (h.m 0)
    --> b : ap hco (g.m 1) (h.m (1 + 1)) = ap hco g (h.m 1)
    rw [show h.m (1+1) = h by simp [Gs.m,sgn]] at b; simp at a
    --> b : ap hco (g.m 1) h = ap hco g (h.m 1);  a : ap hco (g.m 1) (h.m 1) = ap hco g h
    rw [Gs.s,Gs.s,hlc _ (fun _ => Gs.trial _) (fun _ => Gs.trial _)]; simp [sum_range_succ,hG,a,b]; /-> ⊢ ap hco g h + ap hco g (h.m 1) * sgn t + (sgn s * ap hco g (h.m 1) + sgn s * ap hco g h * sgn t) = (1 + sgn s * sgn t) * (ap hco g h + sgn t * ap hco g (h.m 1)) -/ linear_combination (-sgn s*ap hco g (h.m 1))*sgn_sq t
  rw [Eng.orb,Eng.orb,hlc _ (fun _ => Gs.sT _ _) (fun _ => Gs.sT _ _),Uh]; simp only [A]; split_ifs with c
  --> c : Upar p = Upar q
  --> ⊢ ∑ x ∈ range (UE.len (UE.par p)), ∑ x_1 ∈ range (UE.len (UE.par q)), UE.C p x * ((1 + sgn (UE.par p) * sgn (UE.par q)) * ∑ k ∈ range 2, sgn (UE.par q * k) * ap hco (UE.g x) ((UE.g x_1).m k)) * UE.C q x_1 = ∑ i ∈ range (Ulen (Upar q)), UC p i * UHC q i
  · rw [show UE.par p = UE.par q from c,sgn_sq,one_add_one_eq_two]; refine sc fun i _ => ?_
    --> i : ℕ;  x✝ : i < UE.len (UE.par q)
    --> ⊢ ∑ x ∈ range (UE.len (UE.par q)), UE.C p i * (2 * ∑ k ∈ range 2, sgn (UE.par q * k) * ap hco (UE.g i) ((UE.g x).m k)) * UE.C q x = UC p i * UHC q i
    rw [UHC,mul_sum]; /-> ⊢ … = ∑ i_1 ∈ range (Ulen (Upar q)), UC p i * (UH (Upar q) i i_1 * UC q i_1) -/ exact sc fun j _ => mul_assoc _ _ _
  --> c : ¬Upar p = Upar q
  --> ⊢ ∑ x ∈ range (UE.len (UE.par p)), ∑ x_1 ∈ range (UE.len (UE.par q)), UE.C p x * ((1 + sgn (UE.par p) * sgn (UE.par q)) * ∑ k ∈ range 2, sgn (UE.par q * k) * ap hco (UE.g x) ((UE.g x_1).m k)) * UE.C q x_1 = 0
  · have : 1+sgn (UE.par p)*sgn (UE.par q) = 0 := by
      have := UE.par2 p; have := UE.par2 q; have : UE.par p ≠ UE.par q := c
      unfold sgn; /-> ⊢ (1 + (if UE.par p % 2 = 0 then 1 else -1) * if UE.par q % 2 = 0 then 1 else -1) = 0 -/ split_ifs <;> first | omega | norm_num
    simp [this]
def URR := UE.RR fun a b t => ap cou (UE.P a) ((UE.P b).m t)
lemma URe (F : Num.Facts) {p q r s} (hp : p < Un) (hq : q < Un) (hr : r < Un) (hs : s < Un) : Co (UE.orb p*UE.orb q) (UE.orb r*UE.orb s) = URR p q r s := by
  have := Eng.RR_near (e := UE) (ε := 0) (kf := fun a b t => ap cou (UE.P a) ((UE.P b).m t)) (L := ∑ p ∈ range Un, ∑ i ∈ range (UE.len (UE.par p)), |UE.C p i|) F.okUE (fun i h => if_neg (not_lt.2 h)) (inv_itr bil_co) (fun a _ b _ t => by rw [← Gs.co]; simp [Co]) le_rfl (by positivity) (fun p h => single_le_sum (f := fun p => ∑ i ∈ range (UE.len (UE.par p)), |UE.C p i|) (fun _ _ => by positivity) (mem_range.2 h)) hp hq hr hs
  --> this : |itr (fun r => r⁻¹) (UE.orb p * UE.orb q) (UE.orb r * UE.orb s) - UE.RR (fun a b t => ap cou (UE.P a) ((UE.P b).m t)) p q r s| ≤ (∑ p ∈ range Un, ∑ i ∈ range (UE.len (UE.par p)), |UE.C p i|) * ((∑ p ∈ range Un, ∑ i ∈ range (UE.len (UE.par p)), |UE.C p i|) * ((∑ p ∈ range Un, ∑ i ∈ range (UE.len (UE.par p)), |UE.C p i|) * ((∑ p ∈ range Un, ∑ i ∈ range (UE.len (UE.par p)), |UE.C p i|) * (16 * 0))))
  simp only [mul_zero,abs_nonpos_iff,sub_eq_zero] at this; /-> this : itr (fun r => r⁻¹) (UE.orb p * UE.orb q) (UE.orb r * UE.orb s) = UE.RR (fun a b t => ap cou (UE.P a) ((UE.P b).m t)) p q r s -/ exact this
def Dt (d : ℕ) := slater 9 fun i : Fin 15 => UE.orb (oc9 d i)
@[fun_prop] lemma DtT (d) : Trial (Dt d) := trial_slater fun _ => UE.orbT _
lemma ocl (F : Num.Facts) {d} (h : d < nD) (i) : oc9 d i < Un ∧ grp (oc9 d i) = i%9 := F.okD.1 d h _ (Nat.mod_lt _ (by omega))
def EL (c : ℝ) (h : ℕ → ℕ → ℝ) (R : ℕ → ℕ → ℕ → ℕ → ℝ) (d e : ℕ) : ℝ := c*(cof d e 15 15 : ℕ)+∑ i ∈ range 15, h (oc9 d i) (oc9 e i)*(cof d e i i : ℕ)+(∑ i ∈ range 15, ∑ j ∈ range 15, if j = i ∨ cof d e i j = 0 then 0 else (cof d e i j : ℕ)*(R (oc9 d i) (oc9 e i) (oc9 d j) (oc9 e j)-kd (i/9) (j/9)*R (oc9 d i) (oc9 e j) (oc9 d j) (oc9 e i)))/2
lemma low (F : Num.Facts) {B c h g} (E : Elements (N := 15) B c h g) {d e} (hd : d < nD) (he : e < nD) : B (Dt d) (Dt e) = EL c (fun p q => h (UE.orb p) (UE.orb q)) (fun p q r s => g (UE.orb p*UE.orb q) (UE.orb r*UE.orb s)) d e := by
  let D (i : Fin 15) : ℝ := if oc9 d i = oc9 e i then 1 else 0
  have C (i j : ℕ) : (cof d e i j : ℝ) = ∏ a : Fin 15, if a.val = i ∨ a.val = j then 1 else D a := by
    rw [cof,Nat.cast_prod,prod_range]; refine prod_congr rfl fun a _ => ?_; simp only [D]; push_cast; /-> a : Fin 15;  x✝ : a ∈ univ  ⊢ (if ↑a = i ∨ ↑a = j ∨ oc9 d ↑a = oc9 e ↑a then 1 else 0) = if ↑a = i ∨ ↑a = j then 1 else if oc9 d ↑a = oc9 e ↑a then 1 else 0 -/ grind
  have ss (i : Fin 15) : sameSpin 9 i i = 1 := by simp [sameSpin]
  rw [Dt,Dt,E.lowdin (s := .diagonal D) (fun _ => UE.orbT _) (fun _ => UE.orbT _),EL]
  · refine congrArg₂ _ (congrArg₂ _ ?_ ?_) (congrArg (·/2) ?_)
    --> ⊢ c * (Matrix.diagonal D).det = c * ↑(cof d e 15 15)
    · rw [C,Matrix.det_diagonal]; /-> ⊢ c * ∏ i, D i = c * ∏ a, if ↑a = 15 ∨ ↑a = 15 then 1 else D a -/ exact congrArg _ (prod_congr rfl fun a _ => (if_neg (by omega)).symm)
    --> ⊢ ∑ i, ∑ k, sameSpin 9 i k * h (UE.orb (oc9 d ↑i)) (UE.orb (oc9 e ↑k)) * cofactor (Matrix.diagonal D) i k = ∑ i ∈ range 15, h (UE.orb (oc9 d i)) (UE.orb (oc9 e i)) * ↑(cof d e i i)
    · rw [sum_range]; /-> ⊢ … = ∑ i, h (UE.orb (oc9 d ↑i)) (UE.orb (oc9 e ↑i)) * ↑(cof d e ↑i ↑i) -/ simp only [cof1,mul_ite,mul_zero,sum_ite_eq',mem_univ,if_true,ss,one_mul,C,or_self,Fin.val_inj]
    rw [sum_range]; refine sum_congr rfl fun i _ => ?_
    --> i : Fin 15;  x✝ : i ∈ univ  ⊢ (long)
    rw [sum_range,sum_comm]; refine sum_congr rfl fun j _ => ?_
    --> j : Fin 15;  x✝ : j ∈ univ
    --> ⊢ ∑ x, ∑ l, sameSpin 9 i x * sameSpin 9 j l * g (UE.orb (oc9 d ↑i) * UE.orb (oc9 e ↑x)) (UE.orb (oc9 d ↑j) * UE.orb (oc9 e ↑l)) * cofactor₂ (Matrix.diagonal D) i x j l = if ↑j = ↑i ∨ cof d e ↑i ↑j = 0 then 0 else ↑(cof d e ↑i ↑j) * (g (UE.orb (oc9 d ↑i) * UE.orb (oc9 e ↑i)) (UE.orb (oc9 d ↑j) * UE.orb (oc9 e ↑j)) - kd (↑i / 9) (↑j / 9) * g (UE.orb (oc9 d ↑i) * UE.orb (oc9 e ↑j)) (UE.orb (oc9 d ↑j) * UE.orb (oc9 e ↑i)))
    by_cases n : j = i
    --> n : j = i
    · simp [cofactor₂,n]
    --> n : ¬j = i
    have c := C i j; simp only [Fin.val_inj] at c
    --> E : Elements B c✝ h g;  c : ↑(cof d e ↑i ↑j) = ∏ x, if x = i ∨ x = j then 1 else D x
    have s : sameSpin 9 i j*sameSpin 9 j i = kd (i/9) (j/9) := by unfold sameSpin kd; /-> ⊢ ((if ↑i < 9 ↔ ↑j < 9 then 1 else 0) * if ↑j < 9 ↔ ↑i < 9 then 1 else 0) = if ↑i / 9 = ↑j / 9 then 1 else 0 -/ split_ifs <;> first | omega | simp
    simp only [cof2 D n,← c,Fin.val_inj,n,false_or]
    --> ⊢ ∑ x, ∑ x_1, sameSpin 9 i x * sameSpin 9 j x_1 * g … (UE.orb (oc9 d ↑j) * UE.orb (oc9 e ↑x_1)) * (((if x_1 = j then if x = i then 1 else 0 else 0) - if x_1 = i then if x = j then 1 else 0 else 0) * ↑(cof d e ↑i ↑j)) = if cof d e ↑i ↑j = 0 then 0 else …
    by_cases z : cof d e i j = 0
    --> z : cof d e ↑i ↑j = 0
    · simp [z]
    --> z : ¬cof d e ↑i ↑j = 0
    simp [z,sub_mul,mul_sub,ss,s]; /-> ⊢ … * ↑(cof d e ↑i ↑j) - … * ↑(cof d e ↑i ↑j) = ↑(cof d e ↑i ↑j) * g (UE.orb (oc9 d ↑i) * UE.orb (oc9 e ↑i)) (UE.orb (oc9 d ↑j) * UE.orb (oc9 e ↑j)) - ↑(cof d e ↑i ↑j) * (kd (↑i / 9) (↑j / 9) * g (UE.orb (oc9 d ↑i) * UE.orb (oc9 e ↑j)) (UE.orb (oc9 d ↑j) * UE.orb (oc9 e ↑i))) -/ ring
  --> ⊢ ∀ (i k : Fin 15), Matrix.diagonal D i k = sameSpin 9 i k * ∫ (y : Space), UE.orb (oc9 d ↑i) y * UE.orb (oc9 e ↑k) y
  · intro i k; have a := ocl F hd i; have b := ocl F he k
    --> i k : Fin 15;  a : oc9 d ↑i < Un ∧ grp (oc9 d ↑i) = ↑i % 9
    --> b : oc9 e ↑k < Un ∧ grp (oc9 e ↑k) = ↑k % 9
    have := Uon F a.1 b.1; unfold ip at this; rw [this]; simp only [Matrix.diagonal_apply,D]
    --> this : ∫ (r : Space), UE.orb (oc9 d ↑i) r * UE.orb (oc9 e ↑k) r = if oc9 d ↑i = oc9 e ↑k then 1 else 0
    --> ⊢ (if i = k then if oc9 d ↑i = oc9 e ↑i then 1 else 0 else 0) = sameSpin 9 i k * if oc9 d ↑i = oc9 e ↑k then 1 else 0
    by_cases n : i = k
    --> n : i = k
    · simp [n,ss]
    --> n : ¬i = k
    rw [if_neg n,sameSpin]; split_ifs with x y <;> try simp
    --> x : ↑i < 9 ↔ ↑k < 9;  y : oc9 d ↑i = oc9 e ↑k  ⊢ False
    rw [y] at a; /-> a : oc9 e ↑k < Un ∧ grp (oc9 e ↑k) = ↑i % 9 -/ omega
def PS (x : Config 15) := ∑ d ∈ range nD, dc d*Dt d x
lemma PST : Trial PS := by unfold PS; /-> ⊢ Trial fun x => ∑ d ∈ range nD, dc d * Dt d x -/ fun_prop
lemma PSn (F : Num.Facts) : ∫ x, PS x^2 = nrm := by
  simp only [sq,PS]; rw [integral_sum_mul_sum _ _ _ _ fun _ _ _ _ => by fun_prop]
  --> ⊢ ∑ i ∈ range nD, ∑ j ∈ range nD, (dc i * ∫ (x : Config 15), Dt i x * Dt j x) * dc j = nrm
  refine sc fun d hd => sc fun e he => ?_
  --> d : ℕ;  hd : d < nD;  e : ℕ;  he : e < nD
  --> ⊢ (dc d * ∫ (x : Config 15), Dt d x * Dt e x) * dc e = dc d * ↑(cof d e 15 15) * dc e
  rw [low F elements_overlap hd he]; /-> ⊢ dc d * EL 1 (fun p q => 0 (UE.orb p) (UE.orb q)) (fun p q r s => 0 (UE.orb p * UE.orb q) (UE.orb r * UE.orb s)) d e * dc e = dc d * ↑(cof d e 15 15) * dc e -/ simp [EL]
lemma upe : upper = ∑ d ∈ range nD, ∑ e ∈ range nD, dc d*EL enn Uh URR d e*dc e := rfl
lemma PSe (F : Num.Facts) : (molecule 15 9 (nucleiOf 5 nZ nP)).energy PS = upper := by
  rw [← form_self,upe]; unfold PS; rw [form_sum_sum (regular_molecule _ _ _).weight _ _ _ _ (fun _ _ => DtT _) (fun _ _ => DtT _)]
  --> ⊢ ∑ i ∈ range nD, ∑ j ∈ range nD, dc i * form (molecule 15 9 (nucleiOf 5 nZ nP)) (Dt i) (Dt j) * dc j = ∑ d ∈ range nD, ∑ e ∈ range nD, dc d * EL enn Uh URR d e * dc e
  refine sc fun d hd => sc fun e he => ?_
  --> d : ℕ;  hd : d < nD;  e : ℕ;  he : e < nD
  --> ⊢ dc d * form (molecule 15 9 (nucleiOf 5 nZ nP)) (Dt d) (Dt e) * dc e = dc d * EL enn Uh URR d e * dc e
  rw [low F elM hd he]; /-> ⊢ dc d * EL enn (fun p q => form₁ vN (UE.orb p) (UE.orb q)) (fun p q r s => Co (UE.orb p * UE.orb q) (UE.orb r * UE.orb s)) d e * dc e = dc d * EL enn Uh URR d e * dc e -/ simp only [EL,Uhe,fun i j k l => URe F (ocl F hd i).1 (ocl F he j).1 (ocl F hd k).1 (ocl F he l).1]
lemma PSa (F : Num.Facts) : Admits (fun ψ => Pauli 9 ψ ∧ PureSpin 9 ψ ∧ HasSign mz 1 ψ) PS := by
  refine ((smoothable_pauli 9).and ((smoothable_spin 9).and (smoothable_sign (g := mz) 1 fun p q => by simp [mz,Fin.sum_univ_three]))).admits PST ⟨fun i j a b x => ?_,fun j h x => ?_,fun x => ?_⟩
  --> i j : Fin 15;  a : i ≠ j;  b : ↑i < 9 ↔ ↑j < 9;  x : Fin 15 → Space
  --> ⊢ PS (x ∘ ⇑(Equiv.swap i j)) = -PS x
  · simp only [PS,Dt,pauli_slater _ i j a b x,mul_neg,sum_neg_distrib]
  --> j : Fin 15;  h : 9 ≤ ↑j;  x : Config 15  ⊢ PS x = ∑ i with ↑i < 9, PS (x ∘ ⇑(Equiv.swap i j))
  · unfold PS; rw [sum_comm]; refine sc fun d _ => ?_
    --> d : ℕ;  x✝ : d < nD  ⊢ dc d * Dt d x = ∑ x_1 with ↑x_1 < 9, dc d * Dt d (x ∘ ⇑(Equiv.swap x_1 j))
    rw [← mul_sum]; /-> ⊢ dc d * Dt d x = dc d * ∑ i with ↑i < 9, Dt d (x ∘ ⇑(Equiv.swap i j)) -/ exact congrArg _ (pure (fun i => UE.orb (dor d i)) j h x)
  --> x : Fin 15 → Space  ⊢ PS (mz ∘ x) = 1 * PS x
  · rw [one_mul]; refine sc fun d hd => ?_
    --> d : ℕ;  hd : d < nD  ⊢ dc d * Dt d (mz ∘ x) = dc d * Dt d x
    have := F.okD.2.1 d hd; rw [prod_range] at this
    --> this : ∏ i, sgn (Upar (oc9 d ↑i)) = 1
    rw [Dt,slater_comp (t := fun i : Fin 15 => sgn (Upar (oc9 d i))) (fun i y => UE.orbP _ y),this,one_mul]
end Z
end
end

-- Module Main
theorem Facts.Num (h : _root_.Facts) : Num.Facts := …  -- left out, as it's much like another proof
section
theorem main : Facts → Claim (-61.6086) ∧ ¬Claim (-59.9633) := by
  intro h
  --> h : Facts
  have F := h.Num
  --> F : Num.Facts
  have n : nuclei = QM.nucleiOf 5 Numerics.nZ Numerics.nP := rfl
  have a : QM.Admits states.Allowed Z.PS := Z.PSa F
  have e (ψ) : states.energy ψ = (molecule 15 9 (QM.nucleiOf 5 Numerics.nZ Numerics.nP)).energy ψ := by rw [← n]; /-> ⊢ states.energy ψ = (molecule 15 9 nuclei).energy ψ -/ rfl
  have r : QM.Regular states := (QM.regular_molecule 15 9 nuclei).restrict a (by rw [Z.PSn F]; exact F.okUp.1) fun t f g _ _ p q =>
    ⟨fun j hj x => by simp only [Finset.sum_add_distrib,← Finset.mul_sum]; rw [← p.1 j hj x,← q.1 j hj x],fun x => by beta_reduce; rw [p.2 x,q.2 x]; /-> t : ℝ;  f g : QM.Config 15 → ℝ;  x✝¹ : QM.Test f;  x✝ : QM.Test g;  p : PureSpin 9 f ∧ HasSign (fun r => !₂[r.ofLp 0, r.ofLp 1, -r.ofLp 2]) 1 f;  q : PureSpin 9 g ∧ HasSign (fun r => !₂[r.ofLp 0, r.ofLp 1, -r.ofLp 2]) 1 g;  x : Fin 15 → Space  ⊢ t * (1 * f x) + 1 * g x = 1 * (t * f x + g x) -/ ring⟩
  constructor
  --> ⊢ Claim (-61.6086)
  · refine r.le_groundEnergy_iff_states.2 fun ψ s => ?_
    --> ψ : (Fin 15 → Space) → ℝ;  s : states.IsState ψ  ⊢ -61.6086 ≤ states.energy ψ
    rw [e]; /-> ⊢ -61.6086 ≤ (molecule 15 9 (QM.nucleiOf 5 Numerics.nZ Numerics.nP)).energy ψ -/ exact le_trans F.okLo (Z.lowerB F ⟨s.1,s.2.1⟩ s.2.2.1.1 s.2.2.2)
  --> ⊢ ¬Claim (-59.9633)
  · refine not_le.2 (r.groundEnergy_lt a ?_)
    --> ⊢ states.energy Z.PS < -59.9633 * ∫ (x : QM.Config 15), Z.PS x ^ 2
    rw [e,Z.PSe F,Z.PSn F]; /-> ⊢ Numerics.upper < -59.9633 * Numerics.nrm -/ exact (div_lt_iff₀ F.okUp.1).1 F.okUp.2
end
```
